# LiHeH⁴⁺: unpaired electrons: bounds proved in Lean

## Problem

I want rigorous lower and upper bounds on the number of effectively unpaired electrons in the ground state of LiHeH⁴⁺ in a linear arrangement. That is Σ n (2 − n) over the natural orbitals, whose occupations n, summed over spin, lie between 0 and 2. The Hamiltonian is the nonrelativistic Coulomb one, with fixed point nuclei, whose positions the Lean file below gives in bohr.

## Result

The exact value is between 0.037821384611771 and 0.037821421518149. The bounds differ by 9.8e-7 of the upper one.

## The claim in Lean 4

```lean
import Mathlib

open MeasureTheory

abbrev Space := EuclideanSpace ℝ (Fin 3)

/-- `N` quantum particles: their masses, their potential energy, and a condition on their wave function. -/
structure Particles (N : ℕ) where
  mass : Fin N → ℝ
  potential : (Fin N → Space) → ℝ
  Allowed : ((Fin N → Space) → ℝ) → Prop

def Particles.IsState {N : ℕ} (S : Particles N) (ψ : (Fin N → Space) → ℝ) : Prop :=
  ContDiff ℝ (⊤ : ℕ∞) ψ ∧ HasCompactSupport ψ ∧ S.Allowed ψ ∧ ∫ x, ψ x ^ 2 = 1

noncomputable def kinetic {N : ℕ} (mass : Fin N → ℝ) (ψ : (Fin N → Space) → ℝ)
    (x : Fin N → Space) : ℝ :=
  ∑ i, ∑ k, fderiv ℝ ψ x (Pi.single i (EuclideanSpace.single k 1)) ^ 2 / (2 * mass i)

noncomputable def Particles.energy {N : ℕ} (S : Particles N) (ψ : (Fin N → Space) → ℝ) : ℝ :=
  ∫ x, (kinetic S.mass ψ x + S.potential x * ψ x ^ 2)

noncomputable def Particles.groundEnergy {N : ℕ} (S : Particles N) : ℝ :=
  sInf (S.energy '' {ψ | S.IsState ψ})

/-- The Pauli principle for electrons, of which the first `up` have spin up and the rest spin down. -/
def Pauli {N : ℕ} (up : ℕ) (ψ : (Fin N → Space) → ℝ) : Prop :=
  ∀ i j : Fin N, i ≠ j → (i.val < up ↔ j.val < up) → ∀ x, ψ (x ∘ Equiv.swap i j) = -ψ x

/-- The Coulomb energy of electrons at `x`, among nuclei given as (charge, position). -/
noncomputable def coulomb {N : ℕ} (nuclei : List (ℝ × Space)) (x : Fin N → Space) : ℝ :=
  ∑ i, ((∑ j ∈ Finset.Iio i, 1 / ‖x i - x j‖) - (nuclei.map fun n => n.1 / ‖x i - n.2‖).sum)

/-- The Coulomb repulsion of the nuclei, with each pair counted once. -/
noncomputable def nuclearRepulsion : List (ℝ × Space) → ℝ
  | [] => 0
  | n :: rest => (rest.map fun m => n.1 * m.1 / ‖n.2 - m.2‖).sum + nuclearRepulsion rest

/-- `N` electrons, `up` of them with spin up, among fixed nuclei. -/
noncomputable def molecule (N up : ℕ) (nuclei : List (ℝ × Space)) : Particles N where
  mass _ := 1
  potential x := coulomb nuclei x + nuclearRepulsion nuclei
  Allowed := Pauli up

/-- The same particles, with a further condition on their wave function. -/
def Particles.restrict {N : ℕ} (S : Particles N) (P : ((Fin N → Space) → ℝ) → Prop) : Particles N :=
  { S with Allowed := fun ψ => S.Allowed ψ ∧ P ψ }

/-- The same particles, with `V` added to their potential energy. -/
def Particles.perturb {N : ℕ} (S : Particles N) (V : (Fin N → Space) → ℝ) : Particles N :=
  { S with potential := fun x => S.potential x + V x }

/-- The energy levels, by the min-max principle. They are counted from 0, with multiplicity. -/
noncomputable def Particles.level {N : ℕ} (S : Particles N) (k : ℕ) : ℝ :=
  sInf {E | ∃ ψ : Fin (k + 1) → (Fin N → Space) → ℝ, ∀ c : Fin (k + 1) → ℝ, ∑ a, c a ^ 2 = 1 →
    S.IsState (∑ a, c a • ψ a) ∧ S.energy (∑ a, c a • ψ a) ≤ E}

noncomputable def mean {N : ℕ} (f ψ : (Fin N → Space) → ℝ) : ℝ :=
  ∫ x, f x * ψ x ^ 2

/-- The value of `A` in the ground state, or its least value if there are several: the lower limit of
`A ψ` as the energy of `ψ` tends to the lowest. -/
noncomputable def Particles.groundValue {N : ℕ} (S : Particles N) (A : ((Fin N → Space) → ℝ) → ℝ) : ℝ :=
  sSup {a | ∃ ε > 0, ∀ ψ, S.IsState ψ → S.energy ψ ≤ S.groundEnergy + ε → a ≤ A ψ}

/-- The trace of 2γ - γ², where γ is the one-electron density matrix summed over spin. -/
noncomputable def unpaired {N : ℕ} (ψ : (Fin N → Space) → ℝ) : ℝ :=
  2 * N - ∑ i, ∑ j, ∫ x, ∫ y,
    ψ x * ψ y * ψ (Function.update x i (y j)) * ψ (Function.update y j (x i))

noncomputable def nuclei : List (ℝ × Space) :=
  [(3, !₂[0, 0, -0.123]), (2, !₂[0, 0, 1.58]), (1, !₂[0, 0, -2.79])]

noncomputable def quantity : ℝ :=
  (molecule 2 1 nuclei).groundValue unpaired

def Claim (bound : ℝ) : Prop :=
  bound ≤ quantity
```

## Numerical facts

These assertions were checked in ball arithmetic. The proof assumes them, as the proposition `Facts` about exact real numbers, with their definitions in the namespace `Numerics`. A body of `...` stands for an array in the certificate.

```python
bits = 118
pn = pi
pp = pn*pn
rp = sqrt(pn)
En = -10.453040657968
ng = 520000
def gs(D: Real, Q: Real) -> Real:
    return exp(-Q)/(D*sqrt(D))
@table(7)
def cl(a: Nat) -> Real:
    return real(1) if a < 3 else real(0) if a < 6 else 1
@table(7)
def cm(a: Nat) -> Real:
    return 0 if a < 3 else 1 if a < 6 else -1
@table(7)
def cz(a: Nat) -> Real:
    return 0 if a == 6 else -0.123 if a%3 == 0 else 1.58 if a%3 == 1 else -2.79
@table(7)
def cq(a: Nat) -> Real:
    return 1 if a == 6 else -3 if a%3 == 0 else -2 if a%3 == 1 else -1
def swi(f: Nat) -> Nat:
    return 1 if f == 0 else 0 if f == 1 else 4 if f == 3 else 3 if f == 4 else f
def cu(v: Real, d: Real) -> Real:
    return erf(d/sqrt(v))/d if 0 < v and 0.000000000001 < d*d else 2/rp/sqrt(v)*boys(0, d*d/v)
def m1(v: Real, d: Real) -> Real:
    return (d*d+v/2)*cu(v, d)+v/rp/sqrt(v)*exp(-(d*d/v))
def m2(v: Real, d: Real, s: Real) -> Real:
    z0 = 1+s*v
    return gs(z0, s*d/z0*d)*(3/2*v+d*d/z0)/z0
@table(ng+1)
def xg(i: Nat) -> Real:
    return (1.0001**i-1)/1000000
def kf(A: Real, B: Real, c: Real, p: Real, q: Real) -> Real:
    z0 = 1/(A*B-c*c)
    return exp((p*((c+c)*q-B*p)-A*q*q)*z0)*z0*sqrt(z0)
def fS(gA: Real, gB: Real, gc: Real, gp: Real, gq: Real, gw: Real, hA: Real, hB: Real, hc: Real, hp: Real, hq: Real, hw: Real) -> Real:
    z0 = ((gA)+(hA))
    z1 = ((gB)+(hB))
    z2 = ((gc)+(hc))
    z3 = ((gp)-(hp))
    z4 = ((gq)-(hq))
    z5 = ((gw)*(hw))
    z6 = ((z0)*(z1)-(z2)*(z2))
    return (z5)*gs(pp*z6, ((z1)*(z3)**2+(z0)*(z4)**2-2*(z2)*(z3)*(z4))/z6)
def fH(gA: Real, gB: Real, gc: Real, gp: Real, gq: Real, gw: Real, hA: Real, hB: Real, hc: Real, hp: Real, hq: Real, hw: Real) -> Real:
    z0 = ((gA)+(hA))
    z1 = ((gB)+(hB))
    z2 = ((gc)+(hc))
    z3 = ((gp)-(hp))
    z4 = ((gq)-(hq))
    z5 = ((gw)*(hw))
    z6 = ((z0)*(z1)-(z2)*(z2))
    z7 = ((z1)*(z3)-(z2)*(z4))/z6
    z8 = ((z0)*(z4)-(z2)*(z3))/z6
    z9 = ((hA)*(hB)-(hc)*(hc))
    z10 = ((gA)*(gB)-(gc)*(gc))
    z11 = ((z9*(gA)+z10*(hA))/z6)
    z12 = ((z9*(gB)+z10*(hB))/z6)
    z13 = ((z9*(gc)+z10*(hc))/z6)
    z14 = ((gp)-(gA)*z7-(gc)*z8)
    z15 = ((gq)-(gB)*z8-(gc)*z7)
    z16 = ((z5)*gs(pp*z6, ((z1)*(z3)**2+(z0)*(z4)**2-2*(z2)*(z3)*(z4))/z6))
    return (z16)*(3*((z0)+(z1))/z6-2*(z7**2+z8**2)-En+sum(cq(a)*cu(((z11)*cl(a)*cl(a)+(z12)*cm(a)*cm(a)+2*(z13)*cl(a)*cm(a)), (cl(a)*(z14)+cm(a)*(z15)-cz(a))) for a in range(7)))
def fR(gA: Real, gB: Real, gc: Real, gp: Real, gq: Real, gw: Real, hA: Real, hB: Real, hc: Real, hp: Real, hq: Real, hw: Real) -> Real:
    z0 = ((gA)+(hA))
    z1 = ((gB)+(hB))
    z2 = ((gc)+(hc))
    z3 = ((gp)-(hp))
    z4 = ((gq)-(hq))
    z5 = ((gw)*(hw))
    z6 = ((z0)*(z1)-(z2)*(z2))
    z7 = ((z1)*(z3)-(z2)*(z4))/z6
    z8 = ((z0)*(z4)-(z2)*(z3))/z6
    z9 = ((hA)*(hB)-(hc)*(hc))
    z10 = ((gA)*(gB)-(gc)*(gc))
    z11 = ((z9*(gA)+z10*(hA))/z6)
    z12 = ((z9*(gB)+z10*(hB))/z6)
    z13 = ((z9*(gc)+z10*(hc))/z6)
    z14 = ((gp)-(gA)*z7-(gc)*z8)
    z15 = ((gq)-(gB)*z8-(gc)*z7)
    z16 = ((z5)*gs(pp*z6, ((z1)*(z3)**2+(z0)*(z4)**2-2*(z2)*(z3)*(z4))/z6))
    return (z16)*m1(((z11)*cl(6)*cl(6)+(z12)*cm(6)*cm(6)+2*(z13)*cl(6)*cm(6)), (cl(6)*(z14)+cm(6)*(z15)-cz(6)))
def fYS(gA: Real, gB: Real, gc: Real, gp: Real, gq: Real, gw: Real, hA: Real, hB: Real, hc: Real, hp: Real, hq: Real, hw: Real) -> Real:
    return 0 if gw == 0 else (fS((gA), (gB), (gc), (gp), (gq), (gw), (hA), (hB), (hc), (hp), (hq), (hw))+fS((gA), (gB), (gc), (gp), (gq), (gw), ((hB)), ((hA)), ((hc)), ((hq)), ((hp)), ((hw))))/2
def fYH(gA: Real, gB: Real, gc: Real, gp: Real, gq: Real, gw: Real, hA: Real, hB: Real, hc: Real, hp: Real, hq: Real, hw: Real) -> Real:
    return 0 if gw == 0 else (fH((gA), (gB), (gc), (gp), (gq), (gw), (hA), (hB), (hc), (hp), (hq), (hw))+fH((gA), (gB), (gc), (gp), (gq), (gw), ((hB)), ((hA)), ((hc)), ((hq)), ((hp)), ((hw))))/2
def fcp(f: Nat, gA: Real, gB: Real, gc: Real, gp: Real, gq: Real, gw: Real, hA: Real, hB: Real, hc: Real, hp: Real, hq: Real, hw: Real) -> Real:
    z0 = (gB)+(hB)
    z1 = (hq)-(gq)
    return (((gA)-(gc)*(gc)/z0) if f == 0 else ((hA)-(hc)*(hc)/z0) if f == 1 else ((gc)*(hc)/z0) if f == 2 else ((gp)+(gc)*z1/z0) if f == 3 else ((hp)-(hc)*z1/z0) if f == 4 else ((gw)*(hw)*gs(pn*z0, z1*z1/z0)))
def fmu(f: Nat, a: Nat, s: Real, gA: Real, gB: Real, gc: Real, gp: Real, gq: Real, gw: Real) -> Real:
    z0 = 1+s*((gA)*cl(a)*cl(a)+(gB)*cm(a)*cm(a)+2*(gc)*cl(a)*cm(a))
    z1 = (cl(a)*(gp)+cm(a)*(gq)-cz(a))
    z2 = s*z1/z0
    return ((((gA)+s*((gA)*(gB)-(gc)*(gc))*cm(a)*cm(a))/z0) if f == 0 else (((gB)+s*((gA)*(gB)-(gc)*(gc))*cl(a)*cl(a))/z0) if f == 1 else (((gc)-s*((gA)*(gB)-(gc)*(gc))*cl(a)*cm(a))/z0) if f == 2 else ((gp)-z2*((gA)*cl(a)+(gc)*cm(a))) if f == 3 else ((gq)-z2*((gB)*cm(a)+(gc)*cl(a))) if f == 4 else ((gw)*gs(z0, z2*z1)))
def fm1(a: Nat, s: Real, gA: Real, gB: Real, gc: Real, gp: Real, gq: Real, gw: Real) -> Real:
    z0 = 1+s*((gA)*cl(a)*cl(a)+(gB)*cm(a)*cm(a)+2*(gc)*cl(a)*cm(a))
    z1 = (cl(a)*(gp)+cm(a)*(gq)-cz(a))
    z2 = s*z1/z0
    z3 = (((gA)+s*((gA)*(gB)-(gc)*(gc))*cm(a)*cm(a))/z0)
    z4 = (((gB)+s*((gA)*(gB)-(gc)*(gc))*cl(a)*cl(a))/z0)
    z5 = (((gc)-s*((gA)*(gB)-(gc)*(gc))*cl(a)*cm(a))/z0)
    z6 = ((gp)-z2*((gA)*cl(a)+(gc)*cm(a)))
    z7 = ((gq)-z2*((gB)*cm(a)+(gc)*cl(a)))
    z8 = ((gw)*gs(z0, z2*z1))
    return (z8)*m1(((z3)*cl(a)*cl(a)+(z4)*cm(a)*cm(a)+2*(z5)*cl(a)*cm(a)), (cl(a)*(z6)+cm(a)*(z7)-cz(a)))
def MSN() -> Nat: ...
MSn = MSN()
def MSt(i0: Nat) -> Real: ...
def MSw(i0: Nat) -> Real: ...
assert all(0 < MSt(k) and 0 <= MSw(k) for k in range(MSn))
def MUN() -> Nat: ...
MUn = MUN()
def MUt(i0: Nat) -> Real: ...
def MUw(i0: Nat) -> Real: ...
assert all(0 < MUt(k) and 0 <= MUw(k) for k in range(MUn))
assert 1 <= 0.0000001**2*(2*0.946*xg(ng)+3.0699) and all(1 <= (sum(MSw(k)*exp(-MSt(k)*xg(i+1)) for k in range(MSn))+0.0000001)**2*(2*0.946*xg(i)+3.0699) for i in range(ng))
assert 10 <= xg(ng) and all(xg(i+1) <= (sum(MUw(k)*gs(pn*MUt(k), xg(i+1)**2/MUt(k)) for k in range(MUn))+0.1)*xg(i)**2+0.00002 for i in range(ng))
T1n = 3*MUn
@table(T1n)
def T1s(i: Nat) -> Real:
    return MUt(i%MUn)
@table(T1n)
def T1z(i: Nat) -> Real:
    return cz(i//MUn)
@table(T1n)
def T1w(i: Nat) -> Real:
    return -cq(i//MUn)*MUw(i%MUn)
assert all(0 <= T1w(i) for i in range(T1n))
assert sum(T1w(i)*gs(pn*T1s(i), 0) for i in range(T1n)) <= 200000
def Urd(i0: Nat, i1: Nat) -> Real: ...
def UrN() -> Nat: ...
Urn = UrN()
@table(Urn)
def Urs(i: Nat) -> Real:
    return Urd(0, i)
@table(Urn)
def Urz(i: Nat) -> Real:
    return Urd(1, i)
@table(Urn)
def Urw(i: Nat) -> Real:
    return Urd(2, i)
assert all(0 < Urs(i) for i in range(Urn))
T2 = sum(Urw(i)*Urw(j)*gs(pn*(Urs(i)+Urs(j)), (Urz(i)-Urz(j))**2/(Urs(i)+Urs(j))) for i in range(Urn) for j in range(Urn))
assert 0 < T2
Oun = Urn
@table(Oun)
def Ous(i: Nat) -> Real:
    return Urs(i)
@table(Oun)
def Ouz(i: Nat) -> Real:
    return Urz(i)
@table(Oun)
def Ouw(i: Nat) -> Real:
    return (1/sqrt(T2))*Urw(i)
def Wad(i0: Nat, i1: Nat) -> Real: ...
def WaN() -> Nat: ...
Wan = WaN()
@table(Wan)
def Was(i: Nat) -> Real:
    return Wad(0, i)
@table(Wan)
def Waz(i: Nat) -> Real:
    return Wad(1, i)
@table(Wan)
def Waw(i: Nat) -> Real:
    return Wad(2, i)
assert all(0 < Was(i) for i in range(Wan))
def Wbd(i0: Nat, i1: Nat) -> Real: ...
def WbN() -> Nat: ...
Wbn = WbN()
@table(Wbn)
def Wbs(i: Nat) -> Real:
    return Wbd(0, i)
@table(Wbn)
def Wbz(i: Nat) -> Real:
    return Wbd(1, i)
@table(Wbn)
def Wbw(i: Nat) -> Real:
    return Wbd(2, i)
assert all(0 < Wbs(i) for i in range(Wbn))
T3 = sum(Ouw(i)*Waw(j)*gs(pn*(Ous(i)+Was(j)), (Ouz(i)-Waz(j))**2/(Ous(i)+Was(j))) for i in range(Oun) for j in range(Wan))
T4 = sum(Ouw(i)*Wbw(j)*gs(pn*(Ous(i)+Wbs(j)), (Ouz(i)-Wbz(j))**2/(Ous(i)+Wbs(j))) for i in range(Oun) for j in range(Wbn))
T5n = Wan
@table(T5n)
def T5s(i: Nat) -> Real:
    return Was(i)
@table(T5n)
def T5z(i: Nat) -> Real:
    return Waz(i)
@table(T5n)
def T5w(i: Nat) -> Real:
    return (T4)*Waw(i)
T6n = Wbn
@table(T6n)
def T6s(i: Nat) -> Real:
    return Wbs(i)
@table(T6n)
def T6z(i: Nat) -> Real:
    return Wbz(i)
@table(T6n)
def T6w(i: Nat) -> Real:
    return (-T3)*Wbw(i)
Wrn = T5n+T6n
@table(Wrn)
def Wrs(i: Nat) -> Real:
    return T5s(i) if i < T5n else T6s(i-T5n)
@table(Wrn)
def Wrz(i: Nat) -> Real:
    return T5z(i) if i < T5n else T6z(i-T5n)
@table(Wrn)
def Wrw(i: Nat) -> Real:
    return T5w(i) if i < T5n else T6w(i-T5n)
T7 = sum(Wrw(i)*Wrw(j)*gs(pn*(Wrs(i)+Wrs(j)), (Wrz(i)-Wrz(j))**2/(Wrs(i)+Wrs(j))) for i in range(Wrn) for j in range(Wrn))
assert 0 < T7
Own = Wrn
@table(Own)
def Ows(i: Nat) -> Real:
    return Wrs(i)
@table(Own)
def Owz(i: Nat) -> Real:
    return Wrz(i)
@table(Own)
def Oww(i: Nat) -> Real:
    return (1/sqrt(T7))*Wrw(i)
def Ogd(i0: Nat, i1: Nat) -> Real: ...
def OgN() -> Nat: ...
Ogn = OgN()
@table(Ogn)
def Ogs(i: Nat) -> Real:
    return Ogd(0, i)
@table(Ogn)
def Ogz(i: Nat) -> Real:
    return Ogd(1, i)
@table(Ogn)
def Ogw(i: Nat) -> Real:
    return Ogd(2, i)
assert all(0 < Ogs(i) for i in range(Ogn))
T8 = sum(Ogw(i)*Ogw(j)*gs(pn*(Ogs(i)+Ogs(j)), (Ogz(i)-Ogz(j))**2/(Ogs(i)+Ogs(j))) for i in range(Ogn) for j in range(Ogn))
yg0 = show(T8)
assert 0.999 <= yg0
def F1d(i0: Nat, i1: Nat) -> Real: ...
def F1N() -> Nat: ...
F1n = F1N()
@table(F1n)
def F1s(i: Nat) -> Real:
    return F1d(0, i)
@table(F1n)
def F1z(i: Nat) -> Real:
    return F1d(1, i)
@table(F1n)
def F1w(i: Nat) -> Real:
    return F1d(2, i)
assert all(0 < F1s(i) for i in range(F1n))
def F2d(i0: Nat, i1: Nat) -> Real: ...
def F2N() -> Nat: ...
F2n = F2N()
@table(F2n)
def F2s(i: Nat) -> Real:
    return F2d(0, i)
@table(F2n)
def F2z(i: Nat) -> Real:
    return F2d(1, i)
@table(F2n)
def F2w(i: Nat) -> Real:
    return F2d(2, i)
assert all(0 < F2s(i) for i in range(F2n))
T9n = Oun
@table(T9n)
def T9s(i: Nat) -> Real:
    return Ous(i)
@table(T9n)
def T9z(i: Nat) -> Real:
    return Ouz(i)
@table(T9n)
def T9w(i: Nat) -> Real:
    return (1.6436)*Ouw(i)
T10n = Own
@table(T10n)
def T10s(i: Nat) -> Real:
    return Ows(i)
@table(T10n)
def T10z(i: Nat) -> Real:
    return Owz(i)
@table(T10n)
def T10w(i: Nat) -> Real:
    return (-0.2058)*Oww(i)
O1n = T9n+T10n
@table(O1n)
def O1s(i: Nat) -> Real:
    return T9s(i) if i < T9n else T10s(i-T9n)
@table(O1n)
def O1z(i: Nat) -> Real:
    return T9z(i) if i < T9n else T10z(i-T9n)
@table(O1n)
def O1w(i: Nat) -> Real:
    return T9w(i) if i < T9n else T10w(i-T9n)
O2n = Own
@table(O2n)
def O2s(i: Nat) -> Real:
    return Ows(i)
@table(O2n)
def O2z(i: Nat) -> Real:
    return Owz(i)
@table(O2n)
def O2w(i: Nat) -> Real:
    return (0.6938)*Oww(i)
T11n = O1n*MSn
@table(T11n)
def T11s(i: Nat) -> Real:
    return O1s(i//MSn)+MSt(i%MSn)
@table(T11n)
def T11z(i: Nat) -> Real:
    return O1z(i//MSn)
@table(T11n)
def T11w(i: Nat) -> Real:
    return O1w(i//MSn)*MSw(i%MSn)
T12 = sum(O1w(i)*O1w(j)*gs(pn*(O1s(i)+O1s(j)), (O1z(i)-O1z(j))**2/(O1s(i)+O1s(j))) for i in range(O1n) for j in range(O1n))
T13 = sum(F1w(i)*F1w(j)*gs(pn*(F1s(i)+F1s(j)), (F1z(i)-F1z(j))**2/(F1s(i)+F1s(j))) for i in range(F1n) for j in range(F1n))
T14 = sum(F1w(i)*T11w(j)*gs(pn*(F1s(i)+T11s(j)), (F1z(i)-T11z(j))**2/(F1s(i)+T11s(j))) for i in range(F1n) for j in range(T11n))
T15 = sum(T11w(i)*T11w(j)*gs(pn*(T11s(i)+T11s(j)), (T11z(i)-T11z(j))**2/(T11s(i)+T11s(j))) for i in range(T11n) for j in range(T11n))
assert T12 <= 9 and show(T13-2*T14+T15) <= 0.000000009
T16n = O2n*MSn
@table(T16n)
def T16s(i: Nat) -> Real:
    return O2s(i//MSn)+MSt(i%MSn)
@table(T16n)
def T16z(i: Nat) -> Real:
    return O2z(i//MSn)
@table(T16n)
def T16w(i: Nat) -> Real:
    return O2w(i//MSn)*MSw(i%MSn)
T17 = sum(O2w(i)*O2w(j)*gs(pn*(O2s(i)+O2s(j)), (O2z(i)-O2z(j))**2/(O2s(i)+O2s(j))) for i in range(O2n) for j in range(O2n))
T18 = sum(F2w(i)*F2w(j)*gs(pn*(F2s(i)+F2s(j)), (F2z(i)-F2z(j))**2/(F2s(i)+F2s(j))) for i in range(F2n) for j in range(F2n))
T19 = sum(F2w(i)*T16w(j)*gs(pn*(F2s(i)+T16s(j)), (F2z(i)-T16z(j))**2/(F2s(i)+T16s(j))) for i in range(F2n) for j in range(T16n))
T20 = sum(T16w(i)*T16w(j)*gs(pn*(T16s(i)+T16s(j)), (T16z(i)-T16z(j))**2/(T16s(i)+T16s(j))) for i in range(T16n) for j in range(T16n))
assert T17 <= 9 and show(T18-2*T19+T20) <= 0.000000009
T21n = Oun*Own
@table(T21n, 6)
def T21(i: Nat, f: Nat) -> Real:
    return ((Ous(i//Own)) if f == 0 else (Ows(i%Own)) if f == 1 else (0) if f == 2 else (Ouz(i//Own)) if f == 3 else (Owz(i%Own)) if f == 4 else (Ouw(i//Own)*Oww(i%Own)))
T22n = Own*Oun
@table(T22n, 6)
def T22(i: Nat, f: Nat) -> Real:
    return ((Ows(i//Oun)) if f == 0 else (Ous(i%Oun)) if f == 1 else (0) if f == 2 else (Owz(i//Oun)) if f == 3 else (Ouz(i%Oun)) if f == 4 else (Oww(i//Oun)*Ouw(i%Oun)))
T23n = Own*Own
@table(T23n, 6)
def T23(i: Nat, f: Nat) -> Real:
    return ((Ows(i//Own)) if f == 0 else (Ows(i%Own)) if f == 1 else (0) if f == 2 else (Owz(i//Own)) if f == 3 else (Owz(i%Own)) if f == 4 else (Oww(i//Own)*Oww(i%Own)))
yR00 = show(sum(fR((T21(i, 0)), (T21(i, 1)), (T21(i, 2)), (T21(i, 3)), (T21(i, 4)), (T21(i, 5)), (T21(j, 0)), (T21(j, 1)), (T21(j, 2)), (T21(j, 3)), (T21(j, 4)), (T21(j, 5))) for i in range(T21n) for j in range(T21n)))
assert abs(yR00-(1.6149)) <= 0.0002
yR10 = show(sum(fR((T22(i, 0)), (T22(i, 1)), (T22(i, 2)), (T22(i, 3)), (T22(i, 4)), (T22(i, 5)), (T21(j, 0)), (T21(j, 1)), (T21(j, 2)), (T21(j, 3)), (T21(j, 4)), (T21(j, 5))) for i in range(T22n) for j in range(T21n)))
assert abs(yR10-(-0.12053)) <= 0.0002
yR20 = show(sum(fR((T23(i, 0)), (T23(i, 1)), (T23(i, 2)), (T23(i, 3)), (T23(i, 4)), (T23(i, 5)), (T21(j, 0)), (T21(j, 1)), (T21(j, 2)), (T21(j, 3)), (T21(j, 4)), (T21(j, 5))) for i in range(T23n) for j in range(T21n)))
assert abs(yR20-(-0.13088)) <= 0.0002
yR22 = show(sum(fR((T23(i, 0)), (T23(i, 1)), (T23(i, 2)), (T23(i, 3)), (T23(i, 4)), (T23(i, 5)), (T23(j, 0)), (T23(j, 1)), (T23(j, 2)), (T23(j, 3)), (T23(j, 4)), (T23(j, 5))) for i in range(T23n) for j in range(T23n)))
assert abs(yR22-(1.23842)) <= 0.0002
T24n = Oun*Oun
@table(T24n, 6)
def T24(i: Nat, f: Nat) -> Real:
    return ((Ous(i//Oun)) if f == 0 else (Ous(i%Oun)) if f == 1 else (0) if f == 2 else (Ouz(i//Oun)) if f == 3 else (Ouz(i%Oun)) if f == 4 else (Ouw(i//Oun)*Ouw(i%Oun)))
LPn = T24n
@table(LPn, 6)
def LP(i: Nat, f: Nat) -> Real:
    return T24(i, f)
def Lrd(i0: Nat, i1: Nat) -> Real: ...
def LrN() -> Nat: ...
Lrn = LrN()
@table(Lrn, 6)
def Lr(i: Nat, f: Nat) -> Real:
    return Lrd(i, f)+Lrd(i, 2) if f < 2 else Lrd(i, f)
assert all((0 < (Lr(i, 0)) and 0 < ((Lr(i, 0))*(Lr(i, 1))-(Lr(i, 2))*(Lr(i, 2)))) for i in range(Lrn))
lam = sum(fS((LP(i, 0)), (LP(i, 1)), (LP(i, 2)), (LP(i, 3)), (LP(i, 4)), (LP(i, 5)), (Lr(j, 0)), (Lr(j, 1)), (Lr(j, 2)), (Lr(j, 3)), (Lr(j, 4)), (Lr(j, 5))) for i in range(LPn) for j in range(Lrn))
assert 0 < lam
T25n = Lrn
def T25(i: Nat, f: Nat) -> Real:
    return ((1/lam)*Lr(i, f) if f == 5 else Lr(i, f))
Lpn = T25n
@table(Lpn, 6)
def Lp(i: Nat, f: Nat) -> Real:
    return T25(i, f)
def Lcd(i0: Nat, i1: Nat) -> Real: ...
def LcN() -> Nat: ...
Lcn = LcN()
@table(Lcn, 6)
def Lc(i: Nat, f: Nat) -> Real:
    return Lcd(i, f)+Lcd(i, 2) if f < 2 else Lcd(i, f)
assert all((0 < (Lc(i, 0)) and 0 < ((Lc(i, 0))*(Lc(i, 1))-(Lc(i, 2))*(Lc(i, 2)))) for i in range(Lcn))
def LKd(i0: Nat, i1: Nat) -> Real: ...
def LKN() -> Nat: ...
LKn = LKN()
@table(LKn, 6)
def LK(i: Nat, f: Nat) -> Real:
    return LKd(i, f)+LKd(i, 2) if f < 2 else LKd(i, f)
assert all((0 < (LK(i, 0)) and 0 < ((LK(i, 0))*(LK(i, 1))-(LK(i, 2))*(LK(i, 2)))) for i in range(LKn))
def LGd(i0: Nat, i1: Nat) -> Real: ...
def LGN() -> Nat: ...
LGn = LGN()
@table(LGn, 6)
def LG(i: Nat, f: Nat) -> Real:
    return LGd(i, f)+LGd(i, 2) if f < 2 else LGd(i, f)
assert all((0 < (LG(i, 0)) and 0 < ((LG(i, 0))*(LG(i, 1))-(LG(i, 2))*(LG(i, 2)))) for i in range(LGn))
def Lgd(i0: Nat, i1: Nat) -> Real: ...
def LgN() -> Nat: ...
Lgn = LgN()
@table(Lgn, 6)
def Lg(i: Nat, f: Nat) -> Real:
    return Lgd(i, f)+Lgd(i, 2) if f < 2 else Lgd(i, f)
assert all((0 < (Lg(i, 0)) and 0 < ((Lg(i, 0))*(Lg(i, 1))-(Lg(i, 2))*(Lg(i, 2)))) for i in range(Lgn))
def LXd(i0: Nat, i1: Nat) -> Real: ...
def LXN() -> Nat: ...
LXn = LXN()
@table(LXn, 6)
def LX(i: Nat, f: Nat) -> Real:
    return LXd(i, f)+LXd(i, 2) if f < 2 else LXd(i, f)
assert all((0 < (LX(i, 0)) and 0 < ((LX(i, 0))*(LX(i, 1))-(LX(i, 2))*(LX(i, 2)))) for i in range(LXn))
T26n = LKn
def T26(i: Nat, f: Nat) -> Real:
    return LK(i, swi(f))
T27n = LKn+T26n
def T27(i: Nat, f: Nat) -> Real:
    return LK(i, f) if i < LKn else T26(i-LKn, f)
T28n = T27n
def T28(i: Nat, f: Nat) -> Real:
    return ((1/2)*T27(i, f) if f == 5 else T27(i, f))
T29n = T28n
@table(T29n, 6)
def T29(i: Nat, f: Nat) -> Real:
    return T28(i, f)
T30n = T29n*T29n
def T30(i: Nat, f: Nat) -> Real:
    return ((2 if i%T29n < i//T29n else 1 if i//T29n == i%T29n else 0)*fcp(f, (T29(i//T29n, 0)), (T29(i//T29n, 1)), (T29(i//T29n, 2)), (T29(i//T29n, 3)), (T29(i//T29n, 4)), (T29(i//T29n, 5)), (T29(i%T29n, 0)), (T29(i%T29n, 1)), (T29(i%T29n, 2)), (T29(i%T29n, 3)), (T29(i%T29n, 4)), (T29(i%T29n, 5))) if f == 5 else fcp(f, (T29(i//T29n, 0)), (T29(i//T29n, 1)), (T29(i//T29n, 2)), (T29(i//T29n, 3)), (T29(i//T29n, 4)), (T29(i//T29n, 5)), (T29(i%T29n, 0)), (T29(i%T29n, 1)), (T29(i%T29n, 2)), (T29(i%T29n, 3)), (T29(i%T29n, 4)), (T29(i%T29n, 5))))
L2n = T30n
@table(L2n, 6)
def L2(i: Nat, f: Nat) -> Real:
    return T30(i, f)
yppv = show(sum(2*sum(fYS((Lp(i, 0)), (Lp(i, 1)), (Lp(i, 2)), (Lp(i, 3)), (Lp(i, 4)), (Lp(i, 5)), (Lp(j, 0)), (Lp(j, 1)), (Lp(j, 2)), (Lp(j, 3)), (Lp(j, 4)), (Lp(j, 5))) for j in range(i))+fYS((Lp(i, 0)), (Lp(i, 1)), (Lp(i, 2)), (Lp(i, 3)), (Lp(i, 4)), (Lp(i, 5)), (Lp(i, 0)), (Lp(i, 1)), (Lp(i, 2)), (Lp(i, 3)), (Lp(i, 4)), (Lp(i, 5))) for i in range(Lpn)))
assert abs(yppv-(1.00476624392256458)) <= 0.000000000000001
yhppv = show(sum(2*sum(fYH((Lp(i, 0)), (Lp(i, 1)), (Lp(i, 2)), (Lp(i, 3)), (Lp(i, 4)), (Lp(i, 5)), (Lp(j, 0)), (Lp(j, 1)), (Lp(j, 2)), (Lp(j, 3)), (Lp(j, 4)), (Lp(j, 5))) for j in range(i))+fYH((Lp(i, 0)), (Lp(i, 1)), (Lp(i, 2)), (Lp(i, 3)), (Lp(i, 4)), (Lp(i, 5)), (Lp(i, 0)), (Lp(i, 1)), (Lp(i, 2)), (Lp(i, 3)), (Lp(i, 4)), (Lp(i, 5))) for i in range(Lpn)))
assert abs(yhppv-(-0.00000000000062763)) <= 0.000000000000001
yhcpv = show(sum(fYH((Lp(i, 0)), (Lp(i, 1)), (Lp(i, 2)), (Lp(i, 3)), (Lp(i, 4)), (Lp(i, 5)), (Lc(j, 0)), (Lc(j, 1)), (Lc(j, 2)), (Lc(j, 3)), (Lc(j, 4)), (Lc(j, 5))) for i in range(Lpn) for j in range(Lcn)))
assert abs(yhcpv-(0.00000000000048744)) <= 0.000000000000001
ycpv = show(sum(fYS((Lc(i, 0)), (Lc(i, 1)), (Lc(i, 2)), (Lc(i, 3)), (Lc(i, 4)), (Lc(i, 5)), (Lp(j, 0)), (Lp(j, 1)), (Lp(j, 2)), (Lp(j, 3)), (Lp(j, 4)), (Lp(j, 5))) for i in range(Lcn) for j in range(Lpn)))
assert abs(ycpv-(-0.00000000002268189)) <= 0.000000000000001
yccv = show(sum(2*sum(fYS((Lc(i, 0)), (Lc(i, 1)), (Lc(i, 2)), (Lc(i, 3)), (Lc(i, 4)), (Lc(i, 5)), (Lc(j, 0)), (Lc(j, 1)), (Lc(j, 2)), (Lc(j, 3)), (Lc(j, 4)), (Lc(j, 5))) for j in range(i))+fYS((Lc(i, 0)), (Lc(i, 1)), (Lc(i, 2)), (Lc(i, 3)), (Lc(i, 4)), (Lc(i, 5)), (Lc(i, 0)), (Lc(i, 1)), (Lc(i, 2)), (Lc(i, 3)), (Lc(i, 4)), (Lc(i, 5))) for i in range(Lcn)))
assert abs(yccv-(0.00020768971011804)) <= 0.000000000000001
ykkv = show(sum(2*sum(fYS((LK(i, 0)), (LK(i, 1)), (LK(i, 2)), (LK(i, 3)), (LK(i, 4)), (LK(i, 5)), (LK(j, 0)), (LK(j, 1)), (LK(j, 2)), (LK(j, 3)), (LK(j, 4)), (LK(j, 5))) for j in range(i))+fYS((LK(i, 0)), (LK(i, 1)), (LK(i, 2)), (LK(i, 3)), (LK(i, 4)), (LK(i, 5)), (LK(i, 0)), (LK(i, 1)), (LK(i, 2)), (LK(i, 3)), (LK(i, 4)), (LK(i, 5))) for i in range(LKn)))
assert abs(ykkv-(0.00476624354259031)) <= 0.000000000000001
ypkv = show(sum(fYS((Lp(i, 0)), (Lp(i, 1)), (Lp(i, 2)), (Lp(i, 3)), (Lp(i, 4)), (Lp(i, 5)), (LK(j, 0)), (LK(j, 1)), (LK(j, 2)), (LK(j, 3)), (LK(j, 4)), (LK(j, 5))) for i in range(Lpn) for j in range(LKn)))
assert abs(ypkv-(0.00476624332709026)) <= 0.000000000000001
yukv = show(sum(fS((LP(i, 0)), (LP(i, 1)), (LP(i, 2)), (LP(i, 3)), (LP(i, 4)), (LP(i, 5)), (LK(j, 0)), (LK(j, 1)), (LK(j, 2)), (LK(j, 3)), (LK(j, 4)), (LK(j, 5))) for i in range(LPn) for j in range(LKn)))
assert abs(yukv-(-0.00000000021516397)) <= 0.000000000000001
ygpv = show(sum(fYS((Lp(i, 0)), (Lp(i, 1)), (Lp(i, 2)), (Lp(i, 3)), (Lp(i, 4)), (Lp(i, 5)), (Lg(j, 0)), (Lg(j, 1)), (Lg(j, 2)), (Lg(j, 3)), (Lg(j, 4)), (Lg(j, 5))) for i in range(Lpn) for j in range(Lgn)))
assert abs(ygpv-(0.00000950644214846)) <= 0.000000000000001
yguv = show(sum(fS((LP(i, 0)), (LP(i, 1)), (LP(i, 2)), (LP(i, 3)), (LP(i, 4)), (LP(i, 5)), (Lg(j, 0)), (Lg(j, 1)), (Lg(j, 2)), (Lg(j, 3)), (Lg(j, 4)), (Lg(j, 5))) for i in range(LPn) for j in range(Lgn)))
assert abs(yguv-(0.00000000000059696)) <= 0.000000000000001
ygkv = show(sum(fYS((LK(i, 0)), (LK(i, 1)), (LK(i, 2)), (LK(i, 3)), (LK(i, 4)), (LK(i, 5)), (Lg(j, 0)), (Lg(j, 1)), (Lg(j, 2)), (Lg(j, 3)), (Lg(j, 4)), (Lg(j, 5))) for i in range(LKn) for j in range(Lgn)))
assert abs(ygkv-(0.00000950644074035)) <= 0.000000000000001
yGGv = show(sum(2*sum(fYS((LG(i, 0)), (LG(i, 1)), (LG(i, 2)), (LG(i, 3)), (LG(i, 4)), (LG(i, 5)), (LG(j, 0)), (LG(j, 1)), (LG(j, 2)), (LG(j, 3)), (LG(j, 4)), (LG(j, 5))) for j in range(i))+fYS((LG(i, 0)), (LG(i, 1)), (LG(i, 2)), (LG(i, 3)), (LG(i, 4)), (LG(i, 5)), (LG(i, 0)), (LG(i, 1)), (LG(i, 2)), (LG(i, 3)), (LG(i, 4)), (LG(i, 5))) for i in range(LGn)))
assert abs(yGGv-(0.00000950643867410)) <= 0.000000000000001
yG2v = show(sum(fYS((L2(i, 0)), (L2(i, 1)), (L2(i, 2)), (L2(i, 3)), (L2(i, 4)), (L2(i, 5)), (LG(j, 0)), (LG(j, 1)), (LG(j, 2)), (LG(j, 3)), (LG(j, 4)), (LG(j, 5))) for i in range(L2n) for j in range(LGn)))
assert abs(yG2v-(0.00000950643868975)) <= 0.000000000000001
def D0m() -> Nat: ...
def D0h(i0: Nat) -> Real: ...
def D0n(i0: Nat, i1: Nat) -> Nat: ...
def D0s(i0: Nat, i1: Nat, i2: Nat) -> Real: ...
def D0x(i0: Nat, i1: Nat, i2: Nat) -> Real: ...
def D0it(i: Nat, a: Nat, k: Nat, f: Nat) -> Real:
    return (((D0x(i, a, k))*(((Lp(i, 0))+(D0s(i, a, k))) if f == 0 else ((Lp(i, 1))+(D0s(i, a, k))) if f == 1 else ((Lp(i, 2))) if f == 2 else ((Lp(i, 3))) if f == 3 else ((Lp(i, 4))) if f == 4 else ((Lp(i, 5)))) if f == 5 else (((Lp(i, 0))+(D0s(i, a, k))) if f == 0 else ((Lp(i, 1))+(D0s(i, a, k))) if f == 1 else ((Lp(i, 2))) if f == 2 else ((Lp(i, 3))) if f == 3 else ((Lp(i, 4))) if f == 4 else ((Lp(i, 5))))) if a == 7 else ((cq(a)*D0x(i, a, k))*fmu(f, a, D0s(i, a, k), (Lp(i, 0)), (Lp(i, 1)), (Lp(i, 2)), (Lp(i, 3)), (Lp(i, 4)), (Lp(i, 5))) if f == 5 else fmu(f, a, D0s(i, a, k), (Lp(i, 0)), (Lp(i, 1)), (Lp(i, 2)), (Lp(i, 3)), (Lp(i, 4)), (Lp(i, 5))))) if k < D0n(i, a) else ((0)*Lp(i, f) if f == 5 else Lp(i, f))
T31n = Lpn*8*D0m()
def T31(i: Nat, f: Nat) -> Real:
    return D0it(i//D0m()//8, i//D0m()%8, i%D0m(), f)
assert all(all(D0n(i, a) <= D0m() for a in range(8)) and all(0 <= D0s(i, a, k) for a in range(7) for k in range(D0n(i, a))) and 0 < D0h(i) and (0 < ((Lp(i, 0))+(-D0h(i))) and 0 < (((Lp(i, 0))+(-D0h(i)))*((Lp(i, 1))+(-D0h(i)))-((Lp(i, 2)))*((Lp(i, 2))))) and (0 < ((Lp(i, 0))+(-(1000000*D0h(i)))) and 0 < (((Lp(i, 0))+(-(1000000*D0h(i))))*((Lp(i, 1))+(-(1000000*D0h(i))))-((Lp(i, 2)))*((Lp(i, 2))))) and all((0 < ((Lp(i, 0))+(D0s(i, 7, k))) and 0 < (((Lp(i, 0))+(D0s(i, 7, k)))*((Lp(i, 1))+(D0s(i, 7, k)))-((Lp(i, 2)))*((Lp(i, 2))))) for k in range(D0n(i, 7))) for i in range(Lpn))
def D0pe(i: Nat, a: Nat) -> Real:
    z0 = ((Lp(i, 0))+(Lp(i, 0)))
    z1 = ((Lp(i, 1))+(Lp(i, 1)))
    z2 = ((Lp(i, 2))+(Lp(i, 2)))
    z3 = ((Lp(i, 3))-(Lp(i, 3)))
    z4 = ((Lp(i, 4))-(Lp(i, 4)))
    z5 = ((Lp(i, 5))*(Lp(i, 5)))
    z6 = ((z0)*(z1)-(z2)*(z2))
    z7 = ((z1)*(z3)-(z2)*(z4))/z6
    z8 = ((z0)*(z4)-(z2)*(z3))/z6
    z9 = ((Lp(i, 0))*(Lp(i, 1))-(Lp(i, 2))*(Lp(i, 2)))
    z10 = ((z9*(Lp(i, 0))+z9*(Lp(i, 0)))/z6)
    z11 = ((z9*(Lp(i, 1))+z9*(Lp(i, 1)))/z6)
    z12 = ((z9*(Lp(i, 2))+z9*(Lp(i, 2)))/z6)
    z13 = ((Lp(i, 3))-(Lp(i, 0))*z7-(Lp(i, 2))*z8)
    z14 = ((Lp(i, 4))-(Lp(i, 1))*z8-(Lp(i, 2))*z7)
    z15 = ((z5)*gs(pp*z6, ((z1)*(z3)**2+(z0)*(z4)**2-2*(z2)*(z3)*(z4))/z6))
    z16 = ((z10)*cl(a)*cl(a)+(z11)*cm(a)*cm(a)+2*(z12)*cl(a)*cm(a))
    z17 = (cl(a)*(z13)+cm(a)*(z14)-cz(a))
    return sqrt((z15)-2*sum(D0x(i, a, k)*fm1(a, D0s(i, a, k), (z10), (z11), (z12), (z13), (z14), (z15)) for k in range(D0n(i, a)))+sum(2*sum(D0x(i, a, k)*D0x(i, a, j)*((z15)*m2(z16, z17, D0s(i, a, k)+D0s(i, a, j))) for j in range(k))+D0x(i, a, k)*D0x(i, a, k)*((z15)*m2(z16, z17, D0s(i, a, k)+D0s(i, a, k))) for k in range(D0n(i, a))))
def D0kl(i: Nat, k: Nat, f: Nat) -> Real:
    return ((1/D0h(i) if k == 0 else -1/D0h(i) if k == 1 else -En if k == 2 else -D0x(i, 7, k-3))*(((Lp(i, 0))+(-D0h(i) if k == 0 else D0h(i) if k == 1 else 0 if k == 2 else D0s(i, 7, k-3))) if f == 0 else ((Lp(i, 1))+(-D0h(i) if k == 0 else D0h(i) if k == 1 else 0 if k == 2 else D0s(i, 7, k-3))) if f == 1 else ((Lp(i, 2))) if f == 2 else ((Lp(i, 3))) if f == 3 else ((Lp(i, 4))) if f == 4 else ((Lp(i, 5)))) if f == 5 else (((Lp(i, 0))+(-D0h(i) if k == 0 else D0h(i) if k == 1 else 0 if k == 2 else D0s(i, 7, k-3))) if f == 0 else ((Lp(i, 1))+(-D0h(i) if k == 0 else D0h(i) if k == 1 else 0 if k == 2 else D0s(i, 7, k-3))) if f == 1 else ((Lp(i, 2))) if f == 2 else ((Lp(i, 3))) if f == 3 else ((Lp(i, 4))) if f == 4 else ((Lp(i, 5)))))
ylf0 = show(sum(0.00000000000000003/D0h(i)*sqrt(fS(((Lp(i, 0))+(-(1000000*D0h(i)))), ((Lp(i, 1))+(-(1000000*D0h(i)))), ((Lp(i, 2))), ((Lp(i, 3))), ((Lp(i, 4))), ((Lp(i, 5))), ((Lp(i, 0))+(-(1000000*D0h(i)))), ((Lp(i, 1))+(-(1000000*D0h(i)))), ((Lp(i, 2))), ((Lp(i, 3))), ((Lp(i, 4))), ((Lp(i, 5)))))+sqrt(sum(2*sum(fS((D0kl(i, k, 0)), (D0kl(i, k, 1)), (D0kl(i, k, 2)), (D0kl(i, k, 3)), (D0kl(i, k, 4)), (D0kl(i, k, 5)), (D0kl(i, j, 0)), (D0kl(i, j, 1)), (D0kl(i, j, 2)), (D0kl(i, j, 3)), (D0kl(i, j, 4)), (D0kl(i, j, 5))) for j in range(k))+fS((D0kl(i, k, 0)), (D0kl(i, k, 1)), (D0kl(i, k, 2)), (D0kl(i, k, 3)), (D0kl(i, k, 4)), (D0kl(i, k, 5)), (D0kl(i, k, 0)), (D0kl(i, k, 1)), (D0kl(i, k, 2)), (D0kl(i, k, 3)), (D0kl(i, k, 4)), (D0kl(i, k, 5))) for k in range(3+D0n(i, 7))))+sum(abs(cq(a))*(sqrt(8)*D0pe(i, a)) for a in range(7)) for i in range(Lpn)))
assert ylf0 <= 0.0000003715667
def D1m() -> Nat: ...
def D1h(i0: Nat) -> Real: ...
def D1n(i0: Nat, i1: Nat) -> Nat: ...
def D1s(i0: Nat, i1: Nat, i2: Nat) -> Real: ...
def D1x(i0: Nat, i1: Nat, i2: Nat) -> Real: ...
def D1it(i: Nat, a: Nat, k: Nat, f: Nat) -> Real:
    return (((D1x(i, a, k))*(((Lc(i, 0))+(D1s(i, a, k))) if f == 0 else ((Lc(i, 1))+(D1s(i, a, k))) if f == 1 else ((Lc(i, 2))) if f == 2 else ((Lc(i, 3))) if f == 3 else ((Lc(i, 4))) if f == 4 else ((Lc(i, 5)))) if f == 5 else (((Lc(i, 0))+(D1s(i, a, k))) if f == 0 else ((Lc(i, 1))+(D1s(i, a, k))) if f == 1 else ((Lc(i, 2))) if f == 2 else ((Lc(i, 3))) if f == 3 else ((Lc(i, 4))) if f == 4 else ((Lc(i, 5))))) if a == 7 else ((cq(a)*D1x(i, a, k))*fmu(f, a, D1s(i, a, k), (Lc(i, 0)), (Lc(i, 1)), (Lc(i, 2)), (Lc(i, 3)), (Lc(i, 4)), (Lc(i, 5))) if f == 5 else fmu(f, a, D1s(i, a, k), (Lc(i, 0)), (Lc(i, 1)), (Lc(i, 2)), (Lc(i, 3)), (Lc(i, 4)), (Lc(i, 5))))) if k < D1n(i, a) else ((0)*Lc(i, f) if f == 5 else Lc(i, f))
T32n = Lcn*8*D1m()
def T32(i: Nat, f: Nat) -> Real:
    return D1it(i//D1m()//8, i//D1m()%8, i%D1m(), f)
assert all(all(D1n(i, a) <= D1m() for a in range(8)) and all(0 <= D1s(i, a, k) for a in range(7) for k in range(D1n(i, a))) and 0 < D1h(i) and (0 < ((Lc(i, 0))+(-D1h(i))) and 0 < (((Lc(i, 0))+(-D1h(i)))*((Lc(i, 1))+(-D1h(i)))-((Lc(i, 2)))*((Lc(i, 2))))) and (0 < ((Lc(i, 0))+(-(1000000*D1h(i)))) and 0 < (((Lc(i, 0))+(-(1000000*D1h(i))))*((Lc(i, 1))+(-(1000000*D1h(i))))-((Lc(i, 2)))*((Lc(i, 2))))) and all((0 < ((Lc(i, 0))+(D1s(i, 7, k))) and 0 < (((Lc(i, 0))+(D1s(i, 7, k)))*((Lc(i, 1))+(D1s(i, 7, k)))-((Lc(i, 2)))*((Lc(i, 2))))) for k in range(D1n(i, 7))) for i in range(Lcn))
def D1pe(i: Nat, a: Nat) -> Real:
    z0 = ((Lc(i, 0))+(Lc(i, 0)))
    z1 = ((Lc(i, 1))+(Lc(i, 1)))
    z2 = ((Lc(i, 2))+(Lc(i, 2)))
    z3 = ((Lc(i, 3))-(Lc(i, 3)))
    z4 = ((Lc(i, 4))-(Lc(i, 4)))
    z5 = ((Lc(i, 5))*(Lc(i, 5)))
    z6 = ((z0)*(z1)-(z2)*(z2))
    z7 = ((z1)*(z3)-(z2)*(z4))/z6
    z8 = ((z0)*(z4)-(z2)*(z3))/z6
    z9 = ((Lc(i, 0))*(Lc(i, 1))-(Lc(i, 2))*(Lc(i, 2)))
    z10 = ((z9*(Lc(i, 0))+z9*(Lc(i, 0)))/z6)
    z11 = ((z9*(Lc(i, 1))+z9*(Lc(i, 1)))/z6)
    z12 = ((z9*(Lc(i, 2))+z9*(Lc(i, 2)))/z6)
    z13 = ((Lc(i, 3))-(Lc(i, 0))*z7-(Lc(i, 2))*z8)
    z14 = ((Lc(i, 4))-(Lc(i, 1))*z8-(Lc(i, 2))*z7)
    z15 = ((z5)*gs(pp*z6, ((z1)*(z3)**2+(z0)*(z4)**2-2*(z2)*(z3)*(z4))/z6))
    z16 = ((z10)*cl(a)*cl(a)+(z11)*cm(a)*cm(a)+2*(z12)*cl(a)*cm(a))
    z17 = (cl(a)*(z13)+cm(a)*(z14)-cz(a))
    return sqrt((z15)-2*sum(D1x(i, a, k)*fm1(a, D1s(i, a, k), (z10), (z11), (z12), (z13), (z14), (z15)) for k in range(D1n(i, a)))+sum(2*sum(D1x(i, a, k)*D1x(i, a, j)*((z15)*m2(z16, z17, D1s(i, a, k)+D1s(i, a, j))) for j in range(k))+D1x(i, a, k)*D1x(i, a, k)*((z15)*m2(z16, z17, D1s(i, a, k)+D1s(i, a, k))) for k in range(D1n(i, a))))
def D1kl(i: Nat, k: Nat, f: Nat) -> Real:
    return ((1/D1h(i) if k == 0 else -1/D1h(i) if k == 1 else -En if k == 2 else -D1x(i, 7, k-3))*(((Lc(i, 0))+(-D1h(i) if k == 0 else D1h(i) if k == 1 else 0 if k == 2 else D1s(i, 7, k-3))) if f == 0 else ((Lc(i, 1))+(-D1h(i) if k == 0 else D1h(i) if k == 1 else 0 if k == 2 else D1s(i, 7, k-3))) if f == 1 else ((Lc(i, 2))) if f == 2 else ((Lc(i, 3))) if f == 3 else ((Lc(i, 4))) if f == 4 else ((Lc(i, 5)))) if f == 5 else (((Lc(i, 0))+(-D1h(i) if k == 0 else D1h(i) if k == 1 else 0 if k == 2 else D1s(i, 7, k-3))) if f == 0 else ((Lc(i, 1))+(-D1h(i) if k == 0 else D1h(i) if k == 1 else 0 if k == 2 else D1s(i, 7, k-3))) if f == 1 else ((Lc(i, 2))) if f == 2 else ((Lc(i, 3))) if f == 3 else ((Lc(i, 4))) if f == 4 else ((Lc(i, 5)))))
ylf1 = show(sum(0.00000000000000003/D1h(i)*sqrt(fS(((Lc(i, 0))+(-(1000000*D1h(i)))), ((Lc(i, 1))+(-(1000000*D1h(i)))), ((Lc(i, 2))), ((Lc(i, 3))), ((Lc(i, 4))), ((Lc(i, 5))), ((Lc(i, 0))+(-(1000000*D1h(i)))), ((Lc(i, 1))+(-(1000000*D1h(i)))), ((Lc(i, 2))), ((Lc(i, 3))), ((Lc(i, 4))), ((Lc(i, 5)))))+sqrt(sum(2*sum(fS((D1kl(i, k, 0)), (D1kl(i, k, 1)), (D1kl(i, k, 2)), (D1kl(i, k, 3)), (D1kl(i, k, 4)), (D1kl(i, k, 5)), (D1kl(i, j, 0)), (D1kl(i, j, 1)), (D1kl(i, j, 2)), (D1kl(i, j, 3)), (D1kl(i, j, 4)), (D1kl(i, j, 5))) for j in range(k))+fS((D1kl(i, k, 0)), (D1kl(i, k, 1)), (D1kl(i, k, 2)), (D1kl(i, k, 3)), (D1kl(i, k, 4)), (D1kl(i, k, 5)), (D1kl(i, k, 0)), (D1kl(i, k, 1)), (D1kl(i, k, 2)), (D1kl(i, k, 3)), (D1kl(i, k, 4)), (D1kl(i, k, 5))) for k in range(3+D1n(i, 7))))+sum(abs(cq(a))*(sqrt(8)*D1pe(i, a)) for a in range(7)) for i in range(Lcn)))
assert ylf1 <= 0.0000000579474
T33n = T1n*MSn*MSn
def T33(i: Nat, f: Nat) -> Real:
    return ((T1s(i//MSn//MSn)+MSt(i//MSn%MSn)) if f == 0 else (T1s(i//MSn//MSn)+MSt(i%MSn)) if f == 1 else (T1s(i//MSn//MSn)) if f == 2 else (T1z(i//MSn//MSn)) if f == 3 else (T1z(i//MSn//MSn)) if f == 4 else (T1w(i//MSn//MSn)*MSw(i//MSn%MSn)*MSw(i%MSn)))
T34n = F1n*F1n
@table(T34n, 6)
def T34(i: Nat, f: Nat) -> Real:
    return ((F1s(i//F1n)) if f == 0 else (F1s(i%F1n)) if f == 1 else (0) if f == 2 else (F1z(i//F1n)) if f == 3 else (F1z(i%F1n)) if f == 4 else (F1w(i//F1n)*F1w(i%F1n)))
T35n = T34n
def T35(i: Nat, f: Nat) -> Real:
    return ((-1)*T34(i, f) if f == 5 else T34(i, f))
T36n = F2n*F2n
@table(T36n, 6)
def T36(i: Nat, f: Nat) -> Real:
    return ((F2s(i//F2n)) if f == 0 else (F2s(i%F2n)) if f == 1 else (0) if f == 2 else (F2z(i//F2n)) if f == 3 else (F2z(i%F2n)) if f == 4 else (F2w(i//F2n)*F2w(i%F2n)))
T37n = T36n
def T37(i: Nat, f: Nat) -> Real:
    return ((-1)*T36(i, f) if f == 5 else T36(i, f))
T38n = Lpn
def T38(i: Nat, f: Nat) -> Real:
    return ((-0.995265826741)*Lp(i, f) if f == 5 else Lp(i, f))
T39n = T32n+T38n
def T39(i: Nat, f: Nat) -> Real:
    return T32(i, f) if i < T32n else T38(i-T32n, f)
T40n = T39n+Lgn
def T40(i: Nat, f: Nat) -> Real:
    return T39(i, f) if i < T39n else Lg(i-T39n, f)
T41n = LPn
def T41(i: Nat, f: Nat) -> Real:
    return ((0.999999999997)*LP(i, f) if f == 5 else LP(i, f))
T42n = T40n+T41n
def T42(i: Nat, f: Nat) -> Real:
    return T40(i, f) if i < T40n else T41(i-T40n, f)
T43n = LGn
def T43(i: Nat, f: Nat) -> Real:
    return ((-1)*LG(i, f) if f == 5 else LG(i, f))
T44n = L2n+T43n
def T44(i: Nat, f: Nat) -> Real:
    return L2(i, f) if i < L2n else T43(i-L2n, f)
T45n = LGn
def T45(i: Nat, f: Nat) -> Real:
    return LG(i, swi(f))
T46n = LGn+T45n
def T46(i: Nat, f: Nat) -> Real:
    return LG(i, f) if i < LGn else T45(i-LGn, f)
T47n = T46n
def T47(i: Nat, f: Nat) -> Real:
    return ((1/2)*T46(i, f) if f == 5 else T46(i, f))
T48n = T47n
@table(T48n, 6)
def T48(i: Nat, f: Nat) -> Real:
    return T47(i, f)
T49n = LKn
def T49(i: Nat, f: Nat) -> Real:
    return LK(i, swi(f))
T50n = LKn+T49n
def T50(i: Nat, f: Nat) -> Real:
    return LK(i, f) if i < LKn else T49(i-LKn, f)
T51n = T50n
def T51(i: Nat, f: Nat) -> Real:
    return ((1/2)*T50(i, f) if f == 5 else T50(i, f))
T52n = T51n
@table(T52n, 6)
def T52(i: Nat, f: Nat) -> Real:
    return T51(i, f)
T53n = T48n*T52n
def T53(i: Nat, f: Nat) -> Real:
    return fcp(f, (T48(i//T52n, 0)), (T48(i//T52n, 1)), (T48(i//T52n, 2)), (T48(i//T52n, 3)), (T48(i//T52n, 4)), (T48(i//T52n, 5)), (T52(i%T52n, 0)), (T52(i%T52n, 1)), (T52(i%T52n, 2)), (T52(i%T52n, 3)), (T52(i%T52n, 4)), (T52(i%T52n, 5)))
T54n = Lgn
def T54(i: Nat, f: Nat) -> Real:
    return ((-1)*Lg(i, f) if f == 5 else Lg(i, f))
T55n = T53n+T54n
def T55(i: Nat, f: Nat) -> Real:
    return T53(i, f) if i < T53n else T54(i-T53n, f)
T56n = Lpn
def T56(i: Nat, f: Nat) -> Real:
    return Lp(i, swi(f))
T57n = Lpn+T56n
def T57(i: Nat, f: Nat) -> Real:
    return Lp(i, f) if i < Lpn else T56(i-Lpn, f)
T58n = T57n
def T58(i: Nat, f: Nat) -> Real:
    return ((1/2)*T57(i, f) if f == 5 else T57(i, f))
T59n = T58n
@table(T59n, 6)
def T59(i: Nat, f: Nat) -> Real:
    return T58(i, f)
T60n = Ogn*Oun
@table(T60n, 6)
def T60(i: Nat, f: Nat) -> Real:
    return ((Ogs(i//Oun)) if f == 0 else (Ous(i%Oun)) if f == 1 else (0) if f == 2 else (Ogz(i//Oun)) if f == 3 else (Ouz(i%Oun)) if f == 4 else (Ogw(i//Oun)*Ouw(i%Oun)))
T61n = T59n*T60n
def T61(i: Nat, f: Nat) -> Real:
    return fcp(f, (T59(i//T60n, 0)), (T59(i//T60n, 1)), (T59(i//T60n, 2)), (T59(i//T60n, 3)), (T59(i//T60n, 4)), (T59(i//T60n, 5)), (T60(i%T60n, 0)), (T60(i%T60n, 1)), (T60(i%T60n, 2)), (T60(i%T60n, 3)), (T60(i%T60n, 4)), (T60(i%T60n, 5)))
T62n = Oun*Ogn
@table(T62n, 6)
def T62(i: Nat, f: Nat) -> Real:
    return ((Ous(i//Ogn)) if f == 0 else (Ogs(i%Ogn)) if f == 1 else (0) if f == 2 else (Ouz(i//Ogn)) if f == 3 else (Ogz(i%Ogn)) if f == 4 else (Ouw(i//Ogn)*Ogw(i%Ogn)))
T63n = T62n
def T63(i: Nat, f: Nat) -> Real:
    return ((-1)*T62(i, f) if f == 5 else T62(i, f))
T64n = T61n+T63n
def T64(i: Nat, f: Nat) -> Real:
    return T61(i, f) if i < T61n else T63(i-T61n, f)
T65n = T33n+T35n
def T65(i: Nat, f: Nat) -> Real:
    return T33(i, f) if i < T33n else T35(i-T33n, f)
T66n = T65n+T37n
def T66(i: Nat, f: Nat) -> Real:
    return T65(i, f) if i < T65n else T37(i-T65n, f)
T67n = LXn
def T67(i: Nat, f: Nat) -> Real:
    return ((-2)*LX(i, f) if f == 5 else LX(i, f))
T68n = T66n+T67n
def T68(i: Nat, f: Nat) -> Real:
    return T66(i, f) if i < T66n else T67(i-T66n, f)
T69n = LXn
def T69(i: Nat, f: Nat) -> Real:
    return LX(i, swi(f))
T70n = LXn+T69n
def T70(i: Nat, f: Nat) -> Real:
    return LX(i, f) if i < LXn else T69(i-LXn, f)
T71n = T70n
def T71(i: Nat, f: Nat) -> Real:
    return ((1/2)*T70(i, f) if f == 5 else T70(i, f))
T72n = T71n
@table(T72n, 6)
def T72(i: Nat, f: Nat) -> Real:
    return T71(i, f)
T73n = T72n*T72n
def T73(i: Nat, f: Nat) -> Real:
    return ((2 if i%T72n < i//T72n else 1 if i//T72n == i%T72n else 0)*fcp(f, (T72(i//T72n, 0)), (T72(i//T72n, 1)), (T72(i//T72n, 2)), (T72(i//T72n, 3)), (T72(i//T72n, 4)), (T72(i//T72n, 5)), (T72(i%T72n, 0)), (T72(i%T72n, 1)), (T72(i%T72n, 2)), (T72(i%T72n, 3)), (T72(i%T72n, 4)), (T72(i%T72n, 5))) if f == 5 else fcp(f, (T72(i//T72n, 0)), (T72(i//T72n, 1)), (T72(i//T72n, 2)), (T72(i//T72n, 3)), (T72(i//T72n, 4)), (T72(i//T72n, 5)), (T72(i%T72n, 0)), (T72(i%T72n, 1)), (T72(i%T72n, 2)), (T72(i%T72n, 3)), (T72(i%T72n, 4)), (T72(i%T72n, 5))))
T74n = T68n+T73n
def T74(i: Nat, f: Nat) -> Real:
    return T68(i, f) if i < T68n else T73(i-T68n, f)
R0n = T31n
@table(R0n, 6)
def R0(i: Nat, f: Nat) -> Real:
    return T31(i, f)
T75n = R0n
def T75(i: Nat, f: Nat) -> Real:
    return R0(i, f) if R0(i, 0) < 1.0000001*R0(i, 1) else R0(i, swi(f))
R1n = T42n
@table(R1n, 6)
def R1(i: Nat, f: Nat) -> Real:
    return T42(i, f)
T76n = R1n
def T76(i: Nat, f: Nat) -> Real:
    return R1(i, f) if R1(i, 0) < 1.0000001*R1(i, 1) else R1(i, swi(f))
R2n = T44n
@table(R2n, 6)
def R2(i: Nat, f: Nat) -> Real:
    return T44(i, f)
T77n = R2n
def T77(i: Nat, f: Nat) -> Real:
    return R2(i, f) if R2(i, 0) < 1.0000001*R2(i, 1) else R2(i, swi(f))
R3n = T55n
@table(R3n, 6)
def R3(i: Nat, f: Nat) -> Real:
    return T55(i, f)
T78n = R3n
def T78(i: Nat, f: Nat) -> Real:
    return R3(i, f) if R3(i, 0) < 1.0000001*R3(i, 1) else R3(i, swi(f))
R4n = T64n
@table(R4n, 6)
def R4(i: Nat, f: Nat) -> Real:
    return T64(i, f)
T79n = R4n
def T79(i: Nat, f: Nat) -> Real:
    return R4(i, f) if R4(i, 0) < 1.0000001*R4(i, 1) else R4(i, swi(f))
R5n = T74n
@table(R5n, 6)
def R5(i: Nat, f: Nat) -> Real:
    return T74(i, f)
T80n = R5n
def T80(i: Nat, f: Nat) -> Real:
    return R5(i, f) if R5(i, 0) < 1.0000001*R5(i, 1) else R5(i, swi(f))
def sn(i0: Nat) -> Nat: ...
def spar(i0: Nat) -> Nat: ...
def sy(i0: Nat) -> Nat: ...
def soff(i0: Nat) -> Nat: ...
def sgo(i0: Nat) -> Nat: ...
def sgn(i0: Nat) -> Nat: ...
def sgb(i0: Nat, i1: Nat) -> Nat: ...
def clen(i0: Nat) -> Nat: ...
def csp(i0: Nat, i1: Nat) -> Nat: ...
def mn(i0: Nat) -> Nat: ...
def mt(i0: Nat, i1: Nat) -> Real: ...
def mw(i0: Nat, i1: Nat) -> Real: ...
def sd(i0: Nat) -> Nat: ...
def kd(i0: Nat) -> Real: ...
def gd(i0: Nat) -> Nat: ...
@table(5198990)
def csum(j: Nat) -> Nat:
    return sd(0) if j == 0 else sd(j)+csum(j-1)
def src(s: Nat, i: Nat) -> Nat:
    return csum(soff(s)+i)%sn(spar(s))
def bis(k: Nat, s: Nat, i: Nat, a: Nat, b: Nat) -> Nat:
    return a if k == 0 else bis(k-1, s, i, (a+b)//2, b) if src(s, (a+b)//2) <= i else bis(k-1, s, i, a, (a+b)//2)
def inv(s: Nat, i: Nat) -> Nat:
    return bis(16, s, i, sgb(s, gd(sgo(s)+i)), sgb(s, gd(sgo(s)+i)+1))
def idr(k: Nat, s: Nat, i: Nat) -> Nat:
    return i if k == 0 else i if s < 6 else idr(k-1, spar(s), src(s, i))
def depN() -> Nat: ...
def tid(s: Nat, i: Nat) -> Nat:
    return i if s < 6 else idr(depN(), s, i)
def tn(s: Nat) -> Nat:
    return T75n if s == 0 else T76n if s == 1 else T77n if s == 2 else T78n if s == 3 else T79n if s == 4 else T80n if s == 5 else sn(s)
def tk(s: Nat, i: Nat) -> Real:
    return T75(i, 5) if s == 0 else T76(i, 5) if s == 1 else T77(i, 5) if s == 2 else T78(i, 5) if s == 3 else T79(i, 5) if s == 4 else T80(i, 5) if s == 5 else kd(soff(s)+i)
def gr0(c: Nat, p: Nat, s: Nat, g: Nat) -> Real:
    o = sgb(s, g)
    n = sgb(s, g+1)-o
    y = sy(s)
    @table(n, 6)
    def G(i: Nat, f: Nat) -> Real:
        return tk(p, src(s, o+i))-tk(s, o+i) if f == 5 else T75(tid(s, o+i), f)
    def row(i: Nat, t: Real) -> Real:
        A = G(i, 0)+t
        B = G(i, 1)+t
        def e(j: Nat) -> Real:
            return kf(A+G(j, 0), B+G(j, 1), G(i, 2)+G(j, 2), G(i, 3)-G(j, 3), G(i, 4)-G(j, 4))
        def h(j: Nat) -> Real:
            return G(j, 5)*(e(j) if y == 0 else e(j)+kf(A+G(j, 1), B+G(j, 0), G(i, 2)+G(j, 2), G(i, 3)-G(j, 4), G(i, 4)-G(j, 3)))
        return G(i, 5)*(2*sum(h(j) for j in range(i))+h(i))
    return sqrt(sum(mw(c, k)*(gs(pp, 0)/(1 if y == 0 else 2)*sum(row(i, mt(c, k)) for i in range(n))) for k in range(mn(c))))
def ce0(c: Nat) -> Real:
    return sum(gr0(c, csp(c, j), csp(c, j+1), g) for j in range(clen(c)) for g in range(sgn(csp(c, j+1))))
assert (all(0 <= mt(0, l) and 0 <= mw(0, l) for l in range(mn(0))) and all(all(src(csp(0, j+1), i) < tn(csp(0, j)) and inv(csp(0, j+1), src(csp(0, j+1), i)) == i and tid(csp(0, j+1), i) == tid(csp(0, j), src(csp(0, j+1), i)) and tid(csp(0, j+1), i) < T75n for i in range(tn(csp(0, j+1)))) and all(tk(csp(0, j), i) == 0 or inv(csp(0, j+1), i) < tn(csp(0, j+1)) and src(csp(0, j+1), inv(csp(0, j+1), i)) == i for i in range(tn(csp(0, j)))) and sgb(csp(0, j+1), 0) == 0 and sgb(csp(0, j+1), sgn(csp(0, j+1))) == tn(csp(0, j+1)) and all(sgb(csp(0, j+1), g) <= sgb(csp(0, j+1), g+1) and sgb(csp(0, j+1), g+1) <= tn(csp(0, j+1)) for g in range(sgn(csp(0, j+1)))) for j in range(clen(0)))) and csp(0, 0) == 0 and (0 < mn(0) and mt(0, 0) == 0 and 1 <= mw(0, 0)*(2*xg(ng)+1) and all(1 <= sum(mw(0, k)*exp(-mt(0, k)*xg(i+1)) for k in range(mn(0)))*(2*xg(i)+1) for i in range(ng))) and all(0 <= mt(6, l) and 0 <= mw(6, l) for l in range(mn(6))) and (0 < mn(6) and mt(6, 0) == 0 and 1 <= mw(6, 0)*(2*xg(ng)+1) and all(1 <= sum(mw(6, k)*exp(-mt(6, k)*xg(i+1)) for k in range(mn(6)))*(2*xg(i)+1) for i in range(ng))) and all(((all(0 <= mt(6+1+k, l) and 0 <= mw(6+1+k, l) for l in range(mn(6+1+k))) and all(all(src(csp(6+1+k, j+1), i) < tn(csp(6+1+k, j)) and inv(csp(6+1+k, j+1), src(csp(6+1+k, j+1), i)) == i and tid(csp(6+1+k, j+1), i) == tid(csp(6+1+k, j), src(csp(6+1+k, j+1), i)) and tid(csp(6+1+k, j+1), i) < T75n for i in range(tn(csp(6+1+k, j+1)))) and all(tk(csp(6+1+k, j), i) == 0 or inv(csp(6+1+k, j+1), i) < tn(csp(6+1+k, j+1)) and src(csp(6+1+k, j+1), inv(csp(6+1+k, j+1), i)) == i for i in range(tn(csp(6+1+k, j)))) and sgb(csp(6+1+k, j+1), 0) == 0 and sgb(csp(6+1+k, j+1), sgn(csp(6+1+k, j+1))) == tn(csp(6+1+k, j+1)) and all(sgb(csp(6+1+k, j+1), g) <= sgb(csp(6+1+k, j+1), g+1) and sgb(csp(6+1+k, j+1), g+1) <= tn(csp(6+1+k, j+1)) for g in range(sgn(csp(6+1+k, j+1)))) for j in range(clen(6+1+k)))) and csp(6+1+k, 0) == csp(0, clen(0)) and tn(csp(6+1+k, clen(6+1+k))) == 0 and mn(6+1+k) == 1 and mt(6+1+k, 0) == mt(6, k) and mw(6+1+k, 0) == 1) for k in range(mn(6)))
ck0x0 = ce0(6+1+0)
ck0x1 = ce0(6+1+1)
ck0x2 = ce0(6+1+2)
ck0x3 = ce0(6+1+3)
ck0x4 = ce0(6+1+4)
ck0x5 = ce0(6+1+5)
ck0x6 = ce0(6+1+6)
def ck0(k: Nat) -> Real:
    return ck0x0 if k == 0 else ck0x1 if k == 1 else ck0x2 if k == 2 else ck0x3 if k == 3 else ck0x4 if k == 4 else ck0x5 if k == 5 else ck0x6 if k == 6 else ce0(6+1+k)
ye0 = show(ce0(0)+sqrt(sum(mw(6, k)*ck0(k)**2 for k in range(mn(6)))))
assert ye0 <= 0.0000168605903
# Left out here: 19 repetitive lines, which define gr1, ce1.

ck1x0 = ce1(14+1+0)
ck1x1 = ce1(14+1+1)
ck1x2 = ce1(14+1+2)
ck1x3 = ce1(14+1+3)
ck1x4 = ce1(14+1+4)
ck1x5 = ce1(14+1+5)
ck1x6 = ce1(14+1+6)
def ck1(k: Nat) -> Real:
    return ck1x0 if k == 0 else ck1x1 if k == 1 else ck1x2 if k == 2 else ck1x3 if k == 3 else ck1x4 if k == 4 else ck1x5 if k == 5 else ck1x6 if k == 6 else ce1(14+1+k)
# Left out here: 21 repetitive lines, which define gr2, ce2.

ye2 = show(ce2(2))
# Left out here: 64 repetitive lines, which define gr3, ce3, gr4, ce4, gr5, ce5.
```

The certificate's arrays, by value or by size: MSN = 27; MSt: 27; MSw: 27; MUN = 25; MUt: 25; MUw: 25; Urd: 3 × 124; UrN = 124; Wad: 3 × 10; WaN = 10; Wbd = [[0.8120295511712865], [-0.19314530492297965], [3.394796743990105]]; WbN = 1; Ogd = [[1000.0], [0.0], [705.7240231685735]]; OgN = 1; F1d: 3 × 25; F1N = 25; F2d: 3 × 20; F2N = 20; Lrd: 2200 × 6; LrN = 2200; Lcd: 2000 × 6; LcN = 2000; LKd: 205 × 6; LKN = 205; LGd: 265 × 6; LGN = 265; Lgd: 265 × 6; LgN = 265; LXd: 556 × 6; LXN = 556; D0m = 95; D0h: 2200; D0n: 2200 × 8; D0s: 2200 × 8 × 95; D0x: 2200 × 8 × 95; D1m = 68; D1h: 2000; D1n: 2000 × 8; D1s: 2000 × 8 × 68; D1x: 2000 × 8 × 68; sn: 115; spar: 115; sy: 115; soff: 115; sgo: 115; sgn: 115; sgb: 115 × 11253; clen = [2, 2, 5, 5, 5, 6, 0, 6, 6, 6, 6, 6, 6, 6, 0, 6, 6, 6, 6, 6, 6, 6]; csp: 22 × 7; mn = [4, 4, 1, 1, 1, 1, 7, 1, 1, 1, 1, 1, 1, 1, 7, 1, 1, 1, 1, 1, 1, 1]; mt: 22 × 7; mw: 22 × 7; sd: 5198990; kd: 5198990; gd: 12075325; depN = 30.

The calls to `show` printed:

```text
[0.9999999999999998524119285 +/- 3.09e-26]
[3.334148252827780260268394e-9 +/- 2.32e-32]
[1.058252289061808251006451e-10 +/- 2.03e-33]
[1.614897457651223977281735 +/- 2.84e-25]
[-0.1205263940091028756936470 +/- 3.59e-26]
[-0.1308767097967910880127619 +/- 1.58e-26]
[1.238417977571985256993385 +/- 4.27e-25]
[1.004766243922564581953290 +/- 3.61e-25]
[-6.276254754141001322503953e-13 +/- 1.81e-31]
[4.874432847236289499476821e-13 +/- 7.36e-33]
[-2.268189421385379926080194e-11 +/- 3.07e-33]
[0.0002076897101180447129766457 +/- 1.64e-29]
[0.004766243542590308134948453 +/- 1.82e-28]
[0.004766243327090257400460971 +/- 1.99e-28]
[-2.151639703187358029227671e-10 +/- 4.23e-34]
[9.506442148458637226964280e-6 +/- 8.16e-32]
[5.969597343057704160653416e-13 +/- 2.01e-36]
[9.506440740346679386615419e-6 +/- 4.45e-31]
[9.506438674102212927893403e-6 +/- 3.24e-31]
[9.506438689750397886736622e-6 +/- 4.11e-31]
[2.918719333804793783952495e-7 +/- 1.48e-8]
[5.043424633850137925440684e-8 +/- 1.03e-11]
[1.676530422529684899032710e-5 +/- 3.39e-22]
[2.846448051013689922771025e-6 +/- 7.22e-25]
[1.122477974556662867834020e-6 +/- 9.74e-29]
[8.378620703433226297606239e-8 +/- 1.23e-29]
[5.170131584017304063661411e-8 +/- 6.31e-24]
[0.004630450473340763516336950 +/- 5.44e-19]
```

## Proof

Comments that start with `-->` or `/->` are Lean's own output: what is new in the first goal and its hypotheses before the next tactic, apart from very long entries. In them, … is a subterm that hasn't changed since that goal or hypothesis was last shown.

```lean
open MeasureTheory Real Filter Topology Finset
open scoped RealInnerProductSpace FourierTransform ContDiff
set_option maxHeartbeats 1000000
set_option autoImplicit false
noncomputable section
namespace S
lemma cs0 {a b c : ℝ} (hb : 0 ≤ b) (h : ∀ t, 2*t*a ≤ t^2*b+c) : |a| ≤ √b*√c := by
  rw [← sqrt_mul hb]; apply abs_le_sqrt
  have := discrim_le_zero (a:=b) (b:=-2*a) (c:=c) fun t => by linarith [h t]
  unfold discrim at this; linarith
lemma cs1 {α} [MeasureSpace α] {a b c : α → ℝ} (ha : Integrable a) (hb : Integrable b) (hc : Integrable c)
    (b0 : ∀ x, 0 ≤ b x) (c0 : ∀ x, 0 ≤ c x) (h : ∀ᵐ x, a x^2 ≤ b x*c x) : |∫ x, a x| ≤ √(∫ x, b x)*√(∫ x, c x) := by
  refine cs0 (integral_nonneg b0) fun t => ?_
  --> t : ℝ  ⊢ 2 * t * ∫ (x : α), a x ≤ (t ^ 2 * ∫ (x : α), b x) + ∫ (x : α), c x
  rw [← integral_const_mul, ← integral_const_mul, ← integral_add (hb.const_mul _) hc]
  --> ⊢ ∫ (a_1 : α), 2 * t * a a_1 ≤ ∫ (a : α), t ^ 2 * b a + c a
  refine integral_mono_ae (ha.const_mul _) ((hb.const_mul _).add hc) (h.mono fun x h => ?_)
  --> x : α;  h : a x ^ 2 ≤ b x * c x  ⊢ (fun a_1 => 2 * t * a a_1) x ≤ (fun a => t ^ 2 * b a + c a) x
  have := b0 x; have := c0 x
  --> this✝ : 0 ≤ b x;  this : 0 ≤ c x
  apply le_of_sq_le_sq _ (by positivity)
  --> ⊢ (fun a_1 => 2 * t * a a_1) x ^ 2 ≤ (fun a => t ^ 2 * b a + c a) x ^ 2
  nlinarith [sq_nonneg (t^2*b x-c x), mul_le_mul_of_nonneg_left h (sq_nonneg t)]
section
variable {E F : Type} [NormedAddCommGroup E] [NormedAddCommGroup F] {f g : E → ℝ}
@[fun_prop] def Dec (f : E → ℝ) : Prop := Continuous f ∧ ∀ n : ℕ, ∃ C, ∀ x, (1+‖x‖)^n*|f x| ≤ C
lemma Dec.bd (h : Dec f) : ∃ C, ∀ x, |f x| ≤ C := by simpa using h.2 0
lemma Dec.poly (h : Dec f) (hg : Continuous g) (m : ℕ) (B : ℝ) (hb : ∀ x, |g x| ≤ B*(1+‖x‖)^m) : Dec fun x => g x*f x := by
  refine ⟨hg.mul h.1, fun n => ?_⟩
  --> n : ℕ  ⊢ ∃ C, ∀ (x : E), (1 + ‖x‖) ^ n * |(fun x => g x * f x) x| ≤ C
  obtain ⟨C,hC⟩ := h.2 (n+m)
  --> C : ℝ;  hC : ∀ (x : E), (1 + ‖x‖) ^ (n + m) * |f x| ≤ C
  have : 0 ≤ B := by simpa using (abs_nonneg _).trans (hb 0)
  refine ⟨B*C, fun x => ?_⟩
  --> x : E  ⊢ (1 + ‖x‖) ^ n * |(fun x => g x * f x) x| ≤ B * C
  rw [abs_mul]; grw [hb x, ← hC x]; apply le_of_eq; /-> ⊢ (1 + ‖x‖) ^ n * (B * (1 + ‖x‖) ^ m * |f x|) = B * ((1 + ‖x‖) ^ (n + m) * |f x|) -/ ring
lemma Dec.bm (h : Dec f) (hg : Continuous g) (B : ℝ) (hb : ∀ x, |g x| ≤ B) : Dec fun x => g x*f x := h.poly hg 0 B (by simpa)
@[fun_prop] lemma Dec.mul (h : Dec f) (k : Dec g) : Dec fun x => f x*g x := h.bd.elim (k.bm h.1)
@[fun_prop] lemma Dec.cm (h : Dec f) (c : ℝ) : Dec fun x => c*f x := h.bm continuous_const _ fun _ => le_rfl
@[fun_prop] lemma Dec.add (h : Dec f) (k : Dec g) : Dec fun x => f x+g x := by
  refine ⟨h.1.add k.1, fun n => ?_⟩
  obtain ⟨C,hC⟩ := h.2 n; obtain ⟨B,hB⟩ := k.2 n
  exact ⟨C+B, fun x => by grw [abs_add_le]; linarith [hC x,hB x]⟩
lemma Dec.sq (h : Dec f) : Dec fun x => f x^2 := by simpa [pow_two] using h.mul h
lemma Dec.cs (h : Continuous f) (k : HasCompactSupport f) : Dec f := ⟨h, fun n => by
  obtain ⟨C,hC⟩ := (show Continuous fun x => (1+‖x‖)^n*|f x| by fun_prop).bounded_above_of_compact_support k.abs.mul_left
  exact ⟨C, fun x => (le_abs_self _).trans (hC x)⟩⟩
lemma Dec.cp (h : Dec f) (p : F → E) (hp : Continuous p) (k : ∀ x, ‖x‖ ≤ 2*‖p x‖) : Dec fun x => f (p x) :=
  ⟨h.1.comp hp, fun n => (h.2 n).elim fun C hC => ⟨2^n*C, fun x => by
    --> ⊢ (1 + ‖x‖) ^ n * |(fun x => f (p x)) x| ≤ 2 ^ n * C
    grw [← hC (p x), ← mul_assoc, ← mul_pow]; gcongr; /-> ⊢ 1 + ‖x‖ ≤ 2 * (1 + ‖p x‖) -/ linarith [k x]⟩⟩
lemma Dec.sl {f : E × F → ℝ} (h : Dec f) (x : E) : Dec fun y => f (x,y) :=
  h.cp _ (by fun_prop) fun y => by linarith [norm_snd_le (x,y), norm_nonneg (x,y)]
lemma Dec.sw {f : E × F → ℝ} (h : Dec f) : Dec fun y : F × E => f (y.2,y.1) :=
  h.cp _ (by fun_prop) fun y => by
    have : ‖(y.2,y.1)‖=‖y‖ := by simp [Prod.norm_def, max_comm]
    linarith [norm_nonneg y]
lemma Dec.two {G} [NormedAddCommGroup G] {g : F → ℝ} (h : Dec f) (k : Dec g) (p : G → E) (q : G → F) (hp : Continuous p) (hq : Continuous q)
    (H : ∀ x, ‖x‖ ≤ max ‖p x‖ ‖q x‖) : Dec fun x => f (p x)*g (q x) := by
  refine ⟨(h.1.comp hp).mul (k.1.comp hq), fun n => ?_⟩
  --> n : ℕ  ⊢ ∃ C, ∀ (x : G), (1 + ‖x‖) ^ n * |(fun x => f (p x) * g (q x)) x| ≤ C
  obtain ⟨C,hC⟩ := h.2 n; obtain ⟨B,hB⟩ := k.2 n
  --> C : ℝ;  hC : ∀ (x : E), (1 + ‖x‖) ^ n * |f x| ≤ C;  B : ℝ;  hB : ∀ (x : F), (1 + ‖x‖) ^ n * |g x| ≤ B
  refine ⟨C*B, fun x => le_trans ?_ (mul_le_mul (hC (p x)) (hB (q x)) (by positivity) (le_trans (by positivity) (hC 0)))⟩
  --> x : G
  --> ⊢ (1 + ‖x‖) ^ n * |(fun x => f (p x) * g (q x)) x| ≤ (1 + ‖p x‖) ^ n * |f (p x)| * ((1 + ‖q x‖) ^ n * |g (q x)|)
  rw [abs_mul, mul_mul_mul_comm, ← mul_pow]; gcongr
  --> ⊢ 1 + ‖x‖ ≤ (1 + ‖p x‖) * (1 + ‖q x‖)
  rcases le_max_iff.1 (H x) with h|h <;> nlinarith [norm_nonneg (p x), norm_nonneg (q x)]
lemma Dec.ten {g : F → ℝ} (h : Dec f) (k : Dec g) : Dec fun x : E × F => f x.1*g x.2 :=
  h.two k _ _ continuous_fst continuous_snd fun _ => le_rfl
def DM (E : Type) [NormedAddCommGroup E] : Submodule ℝ (E → ℝ) where
  carrier := {f | Dec f}
  add_mem' := Dec.add
  zero_mem' := Dec.cs continuous_const .zero
  smul_mem' c _ h := Dec.cm h c
def DS (E : Type) [NormedAddCommGroup E] : Type := DM E
instance : AddCommGroup (DS E) := inferInstanceAs (AddCommGroup (DM E))
instance : Module ℝ (DS E) := inferInstanceAs (Module ℝ (DM E))
instance : FunLike (DS E) E ℝ := ⟨fun f => Subtype.val f, Subtype.val_injective⟩
@[ext] lemma DS.ext {f g : DS E} (h : ∀ x, f x=g x) : f=g := DFunLike.ext _ _ h
lemma DS.d (f : DS E) : Dec f := Subtype.prop f
@[simp] lemma aa (f g : DS E) (x) : (f+g) x=f x+g x := rfl
@[simp] lemma ab (f g : DS E) (x) : (f-g) x=f x-g x := rfl
@[simp] lemma ac (c : ℝ) (g : DS E) (x) : (c•g) x=c*g x := rfl
@[simp] lemma ad (x) : (0 : DS E) x=0 := rfl
@[simp] lemma an (f : DS E) (x) : (-f) x=-f x := rfl
@[simp] lemma asum {ι} (s : Finset ι) (f : ι → DS E) (x) : (∑ i∈s, f i) x=∑ i∈s, f i x := by
  classical induction s using Finset.induction <;> simp [*]
open Classical in
def ds (f : E → ℝ) : DS E := if h : Dec f then (⟨f,h⟩ : DM E) else 0
lemma Dec.e (h : Dec f) : ⇑(ds f)=f := by unfold ds; erw [dif_pos h]; /-> ⊢ ⇑⟨f, h⟩ = f -/ rfl
variable [NormedSpace ℝ E] [FiniteDimensional ℝ E] [MeasureSpace E] [BorelSpace E] [(volume : Measure E).IsAddHaarMeasure]
lemma iw : ∃ n : ℕ, Integrable fun x : E => ((1+‖x‖)^n)⁻¹ := by
  refine ⟨Module.finrank ℝ E+1, (integrable_one_add_norm (r:=(Module.finrank ℝ E+1:ℕ)) (by simp)).congr (.of_forall fun x => ?_)⟩
  simp only []; rw [rpow_neg (by positivity), rpow_natCast]
lemma Dec.i (h : Dec f) : Integrable f := by
  obtain ⟨n,hn⟩ := iw (E:=E); obtain ⟨C,hC⟩ := h.2 n
  exact (hn.mul_const C).mono' h.1.aestronglyMeasurable (.of_forall fun x => (le_inv_mul_iff₀ (by positivity)).2 (hC x))
lemma Dec.int {f : F × E → ℝ} (h : Dec f) : Dec fun x => ∫ y, f (x,y) := by
  obtain ⟨m,hm⟩ := iw (E:=E)
  --> m : ℕ;  hm : Integrable (fun x => ((1 + ‖x‖) ^ m)⁻¹) volume
  have k (n : ℕ) : ∃ C, ∀ x y, ‖(1+‖x‖)^n*f (x,y)‖ ≤ ((1+‖y‖)^m)⁻¹*C := (h.2 (m+n)).imp fun C hC x y => by
    --> n : ℕ;  C : ℝ;  hC : ∀ (x : F × E), (1 + ‖x‖) ^ (m + n) * |f x| ≤ C;  x : F;  y : E
    --> ⊢ ‖(1 + ‖x‖) ^ n * f (x, y)‖ ≤ ((1 + ‖y‖) ^ m)⁻¹ * C
    rw [le_inv_mul_iff₀ (by positivity), norm_eq_abs, abs_mul, abs_of_nonneg (by positivity)]
    --> ⊢ (1 + ‖y‖) ^ m * ((1 + ‖x‖) ^ n * |f (x, y)|) ≤ C
    refine le_trans ?_ (hC (x,y)); rw [pow_add, mul_assoc]; /-> ⊢ (1 + ‖y‖) ^ m * ((1 + ‖x‖) ^ n * |f (x, y)|) ≤ (1 + ‖(x, y)‖) ^ m * ((1 + ‖(x, y)‖) ^ n * |f (x, y)|) -/ gcongr <;> simp
  constructor
  --> ⊢ Continuous[PseudoMetricSpace.toUniformSpace.toTopologicalSpace, _] fun x => ∫ (y : E), f (x, y)
  · obtain ⟨C,hC⟩ := k 0
    --> C : ℝ;  hC : ∀ (x : F) (y : E), ‖(1 + ‖x‖) ^ 0 * f (x, y)‖ ≤ ((1 + ‖y‖) ^ m)⁻¹ * C
    exact continuous_of_dominated (fun x => (h.sl x).i.1) (fun x => .of_forall (by simpa using hC x)) (hm.mul_const C) (.of_forall fun y => (h.sw.sl y).1)
  --> ⊢ ∀ (n : ℕ), ∃ C, ∀ (x : F), (1 + ‖x‖) ^ n * |(fun x => ∫ (y : E), f (x, y)) x| ≤ C
  · intro n; obtain ⟨C,hC⟩ := k n
    --> n : ℕ;  C : ℝ;  hC : ∀ (x : F) (y : E), ‖(1 + ‖x‖) ^ n * f (x, y)‖ ≤ ((1 + ‖y‖) ^ m)⁻¹ * C
    refine ⟨_, fun x => le_trans ?_ (norm_integral_le_of_norm_le (hm.mul_const C) (.of_forall (hC x)))⟩
    --> x : F
    --> ⊢ (1 + ‖x‖) ^ n * |(fun x => ∫ (y : E), f (x, y)) x| ≤ ‖∫ (x_1 : E), (1 + ‖x‖) ^ n * f (x, x_1)‖
    rw [integral_const_mul, norm_eq_abs, abs_mul]; gcongr; /-> ⊢ (1 + ‖x‖) ^ n ≤ |(1 + ‖x‖) ^ n| -/ exact le_abs_self _
@[reducible] def core : InnerProductSpace.Core ℝ (DS E) where
  inner f g := ∫ x, f x*g x
  conj_inner_symm f g := by simp [mul_comm]
  re_inner_nonneg f := integral_nonneg fun x => mul_self_nonneg _
  add_left f g h := by simp only [aa,add_mul]; /-> ⊢ ∫ (x : E), f x * h x + g x * h x = (∫ (x : E), f x * h x) + ∫ (x : E), g x * h x -/ exact integral_add (f.d.mul h.d).i (g.d.mul h.d).i
  smul_left f g c := by simp [mul_assoc, integral_const_mul]
  definite f h := by
    --> ⊢ f = 0
    have := ((f.d.mul f.d).1.ae_eq_iff_eq volume continuous_zero).1 ((integral_eq_zero_iff_of_nonneg (fun x => mul_self_nonneg _) (f.d.mul f.d).i).1 h)
    --> this : (fun x => f x * f x) = 0
    ext x; /-> x : E  ⊢ f x = 0 x -/ simpa using congrFun this x
instance : NormedAddCommGroup (DS E) := (core (E:=E)).toNormedAddCommGroup
instance : InnerProductSpace ℝ (DS E) := .ofCore (core (E:=E)).toCore
lemma ipd (f g : DS E) : ⟪f,g⟫=∫ x, f x*g x := rfl
lemma nsq (f : DS E) : ‖f‖^2=∫ x, f x^2 := by rw [← real_inner_self_eq_norm_sq, ipd]; /-> ⊢ ∫ (x : E), f x * f x = ∫ (x : E), f x ^ 2 -/ simp [pow_two]
def Sm : Submodule ℝ (DS E) where
  carrier := {f | ContDiff ℝ ∞ f ∧ ∀ v, Dec fun x => fderiv ℝ f x v}
  add_mem' {f g} h k := ⟨h.1.add k.1, fun v => by
    --> ⊢ Dec fun x => (fderiv ℝ (⇑(f + g)) x) v
    convert (h.2 v).add (k.2 v) using 2
    --> ⊢ (fderiv ℝ (⇑(f + g)) x✝) v = (fderiv ℝ (⇑f) x✝) v + (fderiv ℝ (⇑g) x✝) v
    exact congrArg (· v) (fderiv_add (h.1.differentiable (by simp) _) (k.1.differentiable (by simp) _))⟩
  zero_mem' := ⟨contDiff_const (c:=0), fun v => by rw [show ⇑(0:DS E)=0 from rfl, fderiv_zero]; /-> ⊢ Dec fun x => (0 x) v -/ exact (0:DS E).d⟩
  smul_mem' c f h := ⟨h.1.const_smul c, fun v => by
    --> ⊢ Dec fun x => (fderiv ℝ (⇑(c • f)) x) v
    convert (h.2 v).cm c using 2
    --> ⊢ (fderiv ℝ (⇑(c • f)) x✝) v = c * (fderiv ℝ (⇑f) x✝) v
    exact congrArg (· v) (fderiv_const_smul (h.1.differentiable (by simp) _) c)⟩
lemma dif {f : DS E} (h : f∈Sm) : Differentiable ℝ f := h.1.differentiable (by simp)
lemma exD (v : E) : ∃ D : DS E →ₗ[ℝ] DS E, ∀ f∈Sm, ∀ x, D f x=fderiv ℝ f x v := by
  let L : (Sm (E:=E)) →ₗ[ℝ] DS E := ⟨⟨fun f => ⟨_,f.2.2 v⟩, fun f g => DS.ext fun x => congrArg (· v) (fderiv_add (dif f.2 x) (dif g.2 x))⟩,
    fun c f => DS.ext fun x => congrArg (· v) (fderiv_const_smul (dif f.2 x) c)⟩
  obtain ⟨D,h⟩ := L.exists_extend
  --> D : DS E →ₗ[ℝ] DS E;  h : D ∘ₗ Sm.subtype = L
  exact ⟨D, fun f hf x => congrArg (fun L : (Sm (E:=E)) →ₗ[ℝ] DS E => L ⟨f,hf⟩ x) h⟩
def Dv (v : E) := (exD v).choose
lemma Dva {f : DS E} (h : f∈Sm) (v x) : Dv v f x=fderiv ℝ f x v := (exD v).choose_spec f h x
lemma ccS (h : ContDiff ℝ ∞ f) (k : HasCompactSupport f) : ∃ g : DS E, g∈Sm ∧ ⇑g=f :=
  ⟨⟨f,Dec.cs h.continuous k⟩, ⟨h, fun v => Dec.cs ((h.continuous_fderiv (by simp)).clm_apply continuous_const) (k.fderiv_apply ℝ v)⟩, rfl⟩
lemma cut : ∃ c : ℕ → E → ℝ, (∀ n, ContDiff ℝ ∞ (c n) ∧ HasCompactSupport (c n)) ∧ (∀ n x, |c n x| ≤ 1) ∧ (∀ x, ∀ᶠ n in atTop, c n x=1 ∧ fderiv ℝ (c n) x=0) ∧ ∀ v, ∃ C, ∀ n x, |fderiv ℝ (c n) x v| ≤ C := by
  let b : ContDiffBump (0:E) := ⟨1,2,by simp,by simp⟩
  refine ⟨fun n x => b ((1/(n+1):ℝ)•x), fun n => ⟨b.contDiff.comp (by fun_prop), b.hasCompactSupport.comp_smul (by positivity)⟩, fun n x => by rw [abs_of_nonneg b.nonneg]; exact b.le_one, fun x => ?_, fun v => ?_⟩
  --> x : E
  --> ⊢ ∀ᶠ (n : ℕ) in atTop, (fun n x => ↑b ((1 / (↑n + 1)) • x)) n x = 1 ∧ fderiv ℝ ((fun n x => ↑b ((1 / (↑n + 1)) • x)) n) x = 0
  · have := (tendsto_one_div_add_atTop_nhds_zero_nat (𝕜:=ℝ)).smul_const x
    --> this : Tendsto (fun x_1 => (1 / (↑x_1 + 1)) • x) atTop (𝓝 (0 • x))
    rw [zero_smul] at this
    --> this : Tendsto (fun x_1 => (1 / (↑x_1 + 1)) • x) atTop (𝓝 0)
    filter_upwards [this.eventually b.eventuallyEq_one, this.eventually (b.eventuallyEq_one.fderiv (𝕜:=ℝ))] with n h k
    --> n : ℕ;  h : ↑b ((1 / (↑n + 1)) • x) = 1 ((1 / (↑n + 1)) • x)
    --> k : fderiv ℝ (↑b) ((1 / (↑n + 1)) • x) = fderiv ℝ 1 ((1 / (↑n + 1)) • x)
    --> ⊢ ↑b ((1 / (↑n + 1)) • x) = 1 ∧ fderiv ℝ (fun x => ↑b ((1 / (↑n + 1)) • x)) x = 0
    exact ⟨h, by rw [fderiv_comp_smul, k]; /-> ⊢ (1 / (↑n + 1)) • fderiv ℝ 1 ((1 / (↑n + 1)) • x) = 0 -/ simp⟩
  --> v : E  ⊢ ∃ C, ∀ (n : ℕ) (x : E), |(fderiv ℝ ((fun n x => ↑b ((1 / (↑n + 1)) • x)) n) x) v| ≤ C
  · obtain ⟨g,hg,e⟩ := ccS b.contDiff b.hasCompactSupport
    --> g : DS E;  hg : g ∈ Sm;  e : ⇑g = ↑b
    refine (hg.2 v).bd.imp fun C hC n x => ?_
    --> C : ℝ;  hC : ∀ (x : E), |(fderiv ℝ (⇑g) x) v| ≤ C;  n : ℕ;  x : E
    rw [fderiv_comp_smul, ← e]
    --> ⊢ |((1 / (↑n + 1)) • fderiv ℝ (⇑g) ((1 / (↑n + 1)) • x)) v| ≤ C
    show |(1/(n+1):ℝ)*_| ≤ _
    --> ⊢ |1 / (↑n + 1) * ↑(fderiv ℝ (⇑g) ((1 / (↑n + 1)) • x)) v| ≤ C
    rw [abs_mul]; refine (mul_le_of_le_one_left (abs_nonneg _) ?_).trans (hC _)
    --> ⊢ |1 / (↑n + 1)| ≤ 1
    rw [abs_of_pos (by positivity), div_le_one (by positivity)]; /-> ⊢ 1 ≤ ↑n + 1 -/ simp
lemma tnd {a : ℕ → DS E} {b : DS E} (hg : Dec g) (h : ∀ n x, |a n x| ≤ g x) (k : ∀ x, ∀ᶠ n in atTop, a n x=b x) : Tendsto a atTop (𝓝 b) := by
  have := tendsto_integral_of_dominated_convergence (F:=fun n x => (a n-b) x^2) (f:=fun _ => 0) _ (fun n => (a n-b).d.sq.i.1) (hg.add hg).sq.i
    (fun n => .of_forall fun x => by
      --> n : ℕ;  x : E  ⊢ ‖(a n - b) x ^ 2‖ ≤ (g x + g x) ^ 2
      obtain ⟨m,hm⟩ := (k x).exists
      --> m : ℕ;  hm : (a m) x = b x
      rw [norm_pow, ab]; gcongr; /-> ⊢ ‖(a n) x - b x‖ ≤ g x + g x -/ exact (abs_sub _ _).trans (add_le_add (h n x) (hm ▸ h m x)))
    (.of_forall fun x => tendsto_const_nhds.congr' ((k x).mono fun n h => by simp [h]))
  --> this : Tendsto (fun n => ∫ (a_1 : E), (a n - b) a_1 ^ 2) atTop (𝓝 (∫ (a : E), 0))
  simp only [← nsq] at this
  --> this : Tendsto (fun n => ‖a n - b‖ ^ 2) atTop (𝓝 (∫ (a : E), 0))
  rw [tendsto_iff_norm_sub_tendsto_zero]; /-> ⊢ Tendsto (fun e => ‖a e - b‖) atTop (𝓝 0) -/ simpa using this.sqrt
lemma dens {f : DS E} (h : f∈Sm) : ∃ a : ℕ → DS E, (∀ n, a n∈Sm ∧ HasCompactSupport (a n)) ∧ Tendsto a atTop (𝓝 f) ∧ ∀ v, Tendsto (fun n => Dv v (a n)) atTop (𝓝 (Dv v f)) := by
  obtain ⟨c,h1,h2,h3,h4⟩ := cut (E:=E)
  --> c : ℕ → E → ℝ;  h1 : ∀ (n : ℕ), ContDiff ℝ ∞ (c n) ∧ HasCompactSupport (c n)
  --> h2 : ∀ (n : ℕ) (x : E), |c n x| ≤ 1
  --> h3 : ∀ (x : E), ∀ᶠ (n : ℕ) in atTop, c n x = 1 ∧ fderiv ℝ (c n) x = 0
  --> h4 : ∀ (v : E), ∃ C, ∀ (n : ℕ) (x : E), |(fderiv ℝ (c n) x) v| ≤ C
  choose a ha e using fun n => ccS ((h1 n).1.mul h.1) (h1 n).2.mul_right
  --> a : ℕ → DS E;  ha : ∀ (n : ℕ), a n ∈ Sm;  e : ∀ (n : ℕ), ⇑(a n) = fun x => c n x * f x
  have A (f : DS E) : Dec fun x => |f x| := ⟨f.d.1.abs, by simpa using f.d.2⟩
  refine ⟨a, fun n => ⟨ha n, e n ▸ (h1 n).2.mul_right⟩, tnd (A f) (fun n x => by rw [e,abs_mul]; grw [h2]; simp) fun x => (h3 x).mono fun n h => by simp [e,h], fun v => ?_⟩
  --> v : E
  obtain ⟨C,hC⟩ := h4 v
  --> C : ℝ;  hC : ∀ (n : ℕ) (x : E), |(fderiv ℝ (c n) x) v| ≤ C
  have d (n x) : Dv v (a n) x=c n x*Dv v f x+fderiv ℝ (c n) x v*f x := by
    rw [Dva (ha n), Dva h, e, fderiv_fun_mul ((h1 n).1.differentiable (by simp) x) (dif h x)]; /-> ⊢ (c n x • fderiv ℝ (⇑f) x + f x • fderiv ℝ (c n) x) v = c n x * (fderiv ℝ (⇑f) x) v + (fderiv ℝ (c n) x) v * f x -/ simp [mul_comm]
  exact tnd ((A (Dv v f)).add ((A f).cm C)) (fun n x => by rw [d]; grw [abs_add_le, abs_mul, abs_mul, h2, hC]; simp) fun x => (h3 x).mono fun n h => by simp [d,h]
end
abbrev X := Space × Space
instance : (volume : Measure X).IsAddHaarMeasure := Measure.prod.instIsAddHaarMeasure _ _
instance : (volume : Measure (X×Space)).IsAddHaarMeasure := Measure.prod.instIsAddHaarMeasure _ _
abbrev Vc := DS Space
abbrev Kr := DS X
lemma fub {f : X → ℝ} (h : Dec f) : ∫ x, f x=∫ x, ∫ y, f (x,y) := integral_prod _ h.i
lemma isw (f : X → ℝ) : ∫ x : X, f (x.2,x.1)=∫ x, f x := integral_prod_swap f
def st : Kr →ₗ[ℝ] Kr := ⟨⟨fun f => ⟨_,f.d.sw⟩, fun _ _ => rfl⟩, fun _ _ => rfl⟩
@[simp] lemma sta (f x) : st f x=f (x.2,x.1) := rfl
@[simp] lemma stst (f) : st (st f)=f := rfl
lemma sti (f g) : ⟪st f,g⟫=⟪f,st g⟫ := isw fun x => f x*st g x
@[simp] lemma stn (f) : ‖st f‖=‖f‖ := by simp only [norm_eq_sqrt_real_inner (F:=Kr), sti, stst]
def tn : Vc →ₗ[ℝ] Vc →ₗ[ℝ] Kr := .mk₂ ℝ (fun u v => ⟨_,u.d.ten v.d⟩) (fun _ _ _ => DS.ext fun _ => add_mul _ _ _)
  (fun _ _ _ => DS.ext fun _ => mul_assoc _ _ _) (fun _ _ _ => DS.ext fun _ => mul_add _ _ _) (fun _ _ _ => DS.ext fun _ => mul_left_comm _ _ _)
@[simp] lemma tna (u v x) : tn u v x=u x.1*v x.2 := rfl
def row (f : Kr) (x : Space) : Vc := ⟨_,f.d.sl x⟩
@[simp] lemma rowa (f x y) : row f x y=f (x,y) := rfl
def ap : Kr →ₗ[ℝ] Vc →ₗ[ℝ] Vc := .mk₂ ℝ (fun f v => ⟨fun x => ⟪row f x,v⟫,(f.d.two v.d id Prod.snd continuous_id continuous_snd (by simp)).int⟩)
  (fun f g v => DS.ext fun x => inner_add_left (row f x) (row g x) v) (fun c f v => DS.ext fun x => real_inner_smul_left (row f x) v c)
  (fun f u v => DS.ext fun x => inner_add_right (row f x) u v) (fun c f v => DS.ext fun x => real_inner_smul_right (row f x) v c)
lemma apa (f v x) : ap f v x=∫ y, f (x,y)*v y := rfl
lemma d3 (f g : Kr) : Dec fun x : X×Space => f (x.1.1,x.2)*g (x.2,x.1.2) :=
  f.d.two g.d _ _ (by fun_prop) (by fun_prop) fun x => by simp only [Prod.norm_def]; /-> ⊢ max (max ‖x.1.1‖ ‖x.1.2‖) ‖x.2‖ ≤ max (max ‖x.1.1‖ ‖x.2‖) (max ‖x.2‖ ‖x.1.2‖) -/ grind
def ml : Kr →ₗ[ℝ] Kr →ₗ[ℝ] Kr := .mk₂ ℝ (fun f g => ⟨fun x => ⟪row f x.1,row (st g) x.2⟫,(d3 f g).int⟩)
  (fun f g _ => DS.ext fun x => inner_add_left (row f x.1) (row g x.1) _) (fun c f _ => DS.ext fun x => real_inner_smul_left (row f x.1) _ c)
  (fun _ f g => DS.ext fun x => inner_add_right _ (row (st f) x.2) (row (st g) x.2)) (fun c _ f => DS.ext fun x => real_inner_smul_right _ (row (st f) x.2) c)
lemma mla (f g x) : ml f g x=∫ y, f (x.1,y)*g (y,x.2) := rfl
@[simp] lemma sttn (u v) : st (tn u v)=tn v u := by ext; /-> x✝ : X  ⊢ (st ((tn u) v)) x✝ = ((tn v) u) x✝ -/ simp [mul_comm]
@[simp] lemma stml (f g) : st (ml f g)=ml (st g) (st f) := by ext; /-> x✝ : X  ⊢ (st ((ml f) g)) x✝ = ((ml (st g)) (st f)) x✝ -/ simp [mla,mul_comm]
lemma itn (u v f) : ⟪tn u v,f⟫=⟪u,ap f v⟫ := by
  rw [ipd,fub ((DS.d _).mul f.d),ipd]; simp only [apa,tna,← integral_const_mul]; congr! 4; /-> x✝¹ x✝ : Space  ⊢ u x✝¹ * v x✝ * f (x✝¹, x✝) = u x✝¹ * (f (x✝¹, x✝) * v x✝) -/ ring
@[simp] lemma aptn (u v w) : ap (tn u v) w=⟪v,w⟫•u := by
  ext; simp only [apa,ac,tna,ipd,mul_assoc,integral_const_mul]; /-> x✝ : Space  ⊢ u x✝ * ∫ (a : Space), v a * w a = (∫ (x : Space), v x * w x) * u x✝ -/ ring
lemma apadj (f u v) : ⟪u,ap f v⟫=⟪v,ap (st f) u⟫ := by rw [← itn,← itn,← sti,sttn]
@[simp] lemma mltn (f u v) : ml f (tn u v)=tn (ap f u) v := by ext; /-> x✝ : X  ⊢ ((ml f) ((tn u) v)) x✝ = ((tn ((ap f) u)) v) x✝ -/ simp [mla,apa,← mul_assoc,integral_mul_const]
@[simp] lemma tnml (f u v) : ml (tn u v) f=tn u (ap (st f) v) := by simpa only [stml,sttn,stst] using congrArg st (mltn (st f) v u)
lemma irow (f g : Kr) : ⟪f,g⟫=∫ x, ⟪row f x,row g x⟫ := fub (f.d.mul g.d)
lemma rml (f g x) : row (ml f g) x=ap (st g) (row f x) := by ext; /-> ⊢ (row ((ml f) g) x) x✝ = ((ap (st g)) (row f x)) x✝ -/ simp [mla,apa,mul_comm]
lemma mlr (f g h) : ⟪ml f g,h⟫=⟪f,ml h (st g)⟫ := by
  simp only [irow,rml]; congr! 2; /-> x✝ : Space  ⊢ ⟪(ap (st g)) (row f x✝), row h x✝⟫ = ⟪row f x✝, (ap (st (st g))) (row h x✝)⟫ -/ rw [real_inner_comm,apadj]
lemma mll (f g h) : ⟪ml f g,h⟫=⟪g,ml (st f) h⟫ := by
  have := mlr (st g) (st f) (st h); rw [← stml,← stml,sti,sti] at this; /-> this : ⟪(ml f) g, st (st h)⟫ = ⟪g, st (st ((ml (st f)) h))⟫ -/ exact this
lemma apml (f g v) : ap (ml f g) v=ap f (ap g v) := ext_inner_left ℝ fun u => by
  --> ⊢ ⟪u, (ap ((ml f) g)) v⟫ = ⟪u, (ap f) ((ap g) v)⟫
  rw [← itn,real_inner_comm,mlr,real_inner_comm,tnml,itn,stst]
lemma mlas (f g h) : ml (ml f g) h=ml f (ml g h) := DS.ext fun x => congrArg (· x.1) (apml f g (row (st h) x.2))
lemma mln (f g) : ‖ml f g‖ ≤ ‖f‖*‖g‖ := by
  apply le_of_sq_le_sq _ (by positivity)
  --> ⊢ ‖(ml f) g‖ ^ 2 ≤ (‖f‖ * ‖g‖) ^ 2
  rw [mul_pow,← stn g,nsq,nsq,nsq,fub f.d.sq,fub (st g).d.sq,← integral_prod_mul]
  --> ⊢ ∫ (x : X), ((ml f) g) x ^ 2 ≤ ∫ (z : Space × Space), (∫ (y : Space), f (z.1, y) ^ 2) * ∫ (y : Space), (st g) (z.2, y) ^ 2 ∂volume.prod volume
  refine integral_mono (DS.d _).sq.i (f.d.sq.int.ten (st g).d.sq.int).i fun x => ?_
  --> x : X  ⊢ ((ml f) g) x ^ 2 ≤ (∫ (y : Space), f (x.1, y) ^ 2) * ∫ (y : Space), (st g) (x.2, y) ^ 2
  simp only [pow_two]; /-> ⊢ ((ml f) g) x * ((ml f) g) x ≤ (∫ (y : Space), f (x.1, y) * f (x.1, y)) * ∫ (y : Space), (st g) (x.2, y) * (st g) (x.2, y) -/ exact real_inner_mul_inner_self_le (row f x.1) (row (st g) x.2)
lemma tnn (u v) : ‖tn u v‖=‖u‖*‖v‖ := by
  rw [← sq_eq_sq₀ (by positivity) (by positivity),← real_inner_self_eq_norm_sq,itn]; simp [inner_smul_right]; /-> ⊢ ‖v‖ ^ 2 * ‖u‖ ^ 2 = (‖u‖ * ‖v‖) ^ 2 -/ ring
def sy : Kr →ₗ[ℝ] Kr := (1/2:ℝ)•(LinearMap.id+st)
lemma syd (f) : sy f=(1/2:ℝ)•(f+st f) := rfl
@[simp] lemma stsy (f) : st (sy f)=sy f := by simp [syd,add_comm]
@[simp] lemma syst (f) : sy (st f)=sy f := by simp [syd,add_comm]
lemma sye {f} (h : st f=f) : sy f=f := by rw [syd,h]; /-> ⊢ (1 / 2) • (f + f) = f -/ module
lemma syi (f) {g} (h : st g=g) : ⟪sy f,g⟫=⟪f,g⟫ := by rw [syd,real_inner_smul_left,inner_add_left,sti,h]; /-> ⊢ 1 / 2 * (⟪f, g⟫ + ⟪f, g⟫) = ⟪f, g⟫ -/ ring
def ev (k : Fin 3) : Space := EuclideanSpace.single k 1
lemma ip3 (x y : Space) : ⟪x,y⟫=x 0*y 0+x 1*y 1+x 2*y 2 := by simp [PiLp.inner_apply,Fin.sum_univ_three,mul_comm]
lemma n3 (x : Space) : ‖x‖^2=x 0^2+x 1^2+x 2^2 := by rw [← real_inner_self_eq_norm_sq,ip3]; ring
abbrev Bl := Kr →ₗ[ℝ] Kr →ₗ[ℝ] ℝ
def kin : Bl := (1/2:ℝ)•∑ k, ((innerₗ Kr).compl₁₂ (Dv (ev k,0)) (Dv (ev k,0))+(innerₗ Kr).compl₁₂ (Dv (0,ev k)) (Dv (0,ev k)))
lemma kind (f g) : kin f g=1/2*∑ k, (⟪Dv (ev k,0) f,Dv (ev k,0) g⟫+⟪Dv (0,ev k) f,Dv (0,ev k) g⟫) := by simp [kin]
lemma kin0 (f) : 0 ≤ kin f f := by simp only [kind,real_inner_self_eq_norm_sq]; /-> ⊢ 0 ≤ 1 / 2 * ∑ x, (‖(Dv (ev x, 0)) f‖ ^ 2 + ‖(Dv (0, ev x)) f‖ ^ 2) -/ positivity
lemma fst' {f : Kr} (x v : X) : fderiv ℝ (st f) x v=fderiv ℝ f (x.2,x.1) (v.2,v.1) :=
  congrArg (· v) ((ContinuousLinearEquiv.prodComm ℝ Space Space).comp_right_fderiv (f:=f) (x:=x))
lemma stS {f} (h : f∈Sm) : st f∈Sm := ⟨h.1.comp (contDiff_snd.prodMk contDiff_fst), fun v => by simp only [fst']; /-> ⊢ Dec fun x => (fderiv ℝ ⇑f (x.2, x.1)) (v.2, v.1) -/ exact (h.2 _).sw⟩
lemma syS {f} (h : f∈Sm) : sy f∈Sm := Sm.smul_mem (1/2) (add_mem h (stS h))
lemma Dst {f} (h : f∈Sm) (v) : Dv v (st f)=st (Dv (v.2,v.1) f) := by ext; /-> ⊢ ((Dv v) (st f)) x✝ = (st ((Dv (v.2, v.1)) f)) x✝ -/ rw [Dva (stS h),fst',sta,Dva h]
structure Ch where (l m z : ℝ)
def Ch.ok (c : Ch) := c.l=1 ∨ c.m=1
def Ch.v (c : Ch) (x : X) : Space := c.l•x.1+c.m•x.2-c.z•ev 2
def Ch.r (c : Ch) (x : X) := ‖c.v x‖
@[fun_prop] lemma Ch.cv (c : Ch) : Continuous c.v := by unfold Ch.v; /-> ⊢ Continuous fun x => c.l • x.1 + c.m • x.2 - c.z • ev 2 -/ fun_prop
@[fun_prop] lemma Ch.cr (c : Ch) : Continuous c.r := c.cv.norm
lemma Ch.ae {c : Ch} (h : c.ok) : ∀ᵐ x, 0<c.r x := by
  have m : MeasurableSet {x | 0<c.r x} := measurableSet_lt measurable_const c.cr.measurable
  refine (Measure.ae_prod_iff_ae_ae m).2 ?_
  --> ⊢ ∀ᵐ (x : Space) (y : Space), 0 < c.r (x, y)
  rcases h with h|h
  --> h : c.l = 1
  · refine (Measure.ae_ae_comm m).2 (.of_forall fun y => (Measure.ae_ne volume (c.z•ev 2-c.m•y)).mono fun x k => ?_)
    --> y x : Space;  k : x ≠ c.z • ev 2 - c.m • y
    simpa [Ch.r,Ch.v,h,sub_eq_zero,eq_sub_iff_add_eq] using k
  --> h : c.m = 1
  · refine .of_forall fun y => (Measure.ae_ne volume (c.z•ev 2-c.l•y)).mono fun x k => ?_
    --> y x : Space;  k : x ≠ c.z • ev 2 - c.l • y  ⊢ 0 < c.r (y, x)
    simpa [Ch.r,Ch.v,h,sub_eq_zero,eq_sub_iff_add_eq'] using k
lemma hard0 {f : Kr} (h : f∈Sm) (c : Ch) (v : Fin 3 → X) (hv : ∀ k, c.l•(v k).1+c.m•(v k).2=ev k) {e : ℝ} (he : 0<e) :
    (Dec fun x => (c.r x^2+e)⁻¹*f x^2) ∧ ∫ x, (c.r x^2+e)⁻¹*f x^2 ≤ 4*∑ k, ‖Dv (v k) f‖^2 := by
  let w x := (c.r x^2+e)⁻¹
  have wp (x) : 0<c.r x^2+e := by positivity
  have cw : Continuous w := .inv₀ (by fun_prop) fun x => (wp x).ne'
  have W {g : X → ℝ} (h : Dec g) : Dec fun x => w x*g x := h.bm cw e⁻¹ fun x => by
    --> g : X → ℝ;  h : Dec g;  x : X  ⊢ |w x| ≤ e⁻¹
    rw [abs_of_pos (inv_pos.2 (wp x))]; gcongr; /-> ⊢ e ≤ c.r x ^ 2 + e -/ nlinarith
  let a (k : Fin 3) x := c.v x k*w x
  have A (k) {g : X → ℝ} (h : Dec g) : Dec fun x => a k x*g x := h.bm (by fun_prop) (1+e⁻¹) fun x => by
    --> k : Fin 3;  g : X → ℝ;  h : Dec g;  x : X  ⊢ |a k x| ≤ 1 + e⁻¹
    have : |c.v x k| ≤ c.r x := PiLp.norm_apply_le (c.v x) k
    rw [abs_mul,abs_of_pos (inv_pos.2 (wp x)),mul_inv_le_iff₀ (wp x)]
    --> ⊢ |(c.v x).ofLp k| ≤ (1 + e⁻¹) * (c.r x ^ 2 + e)
    nlinarith [inv_mul_cancel₀ he.ne',show 0 ≤ e⁻¹*c.r x^2 by positivity, sq_nonneg (c.r x-1), sq_nonneg (c.r x)]
  have da (k x) : HasLineDerivAt ℝ (a k) (w x-2*a k x^2) x (v k) := by
    have E (t : ℝ) : a k (x+t•v k)=(c.v x k+t)/(c.r x^2+e+t*(2*c.v x k+t)) := by
      have : c.v (x+t•v k)=c.v x+t•ev k := by rw [← hv k]; simp [Ch.v]; /-> ⊢ c.l • x.1 + c.l • t • (v k).1 + (c.m • x.2 + c.m • t • (v k).2) - c.z • ev 2 = c.l • x.1 + c.m • x.2 - c.z • ev 2 + (t • c.l • (v k).1 + t • c.m • (v k).2) -/ module
      simp only [a,w,Ch.r,this,n3]; /-> ⊢ (c.v x + t • ev k).ofLp k * ((c.v x + t • ev k).ofLp 0 ^ 2 + (c.v x + t • ev k).ofLp 1 ^ 2 + (c.v x + t • ev k).ofLp 2 ^ 2 + e)⁻¹ = ((c.v x).ofLp k + t) / ((c.v x).ofLp 0 ^ 2 + (c.v x).ofLp 1 ^ 2 + (c.v x).ofLp 2 ^ 2 + e + t * (2 * (c.v x).ofLp k + t)) -/ fin_cases k <;> simp [ev] <;> ring
    simp only [HasLineDerivAt,E]
    --> ⊢ HasDerivAt (fun t => ((c.v x).ofLp k + t) / (c.r x ^ 2 + e + t * (2 * (c.v x).ofLp k + t))) (w x - 2 * a k x ^ 2) 0
    have i := hasDerivAt_id' (0:ℝ)
    --> i : HasDerivAt (fun x => x) 1 0
    refine ((i.const_add _).fun_div ((i.fun_mul (i.const_add _)).const_add _) (by simpa using (wp x).ne')).congr_deriv ?_
    --> ⊢ (1 * (c.r x ^ 2 + e + 0 * (2 * (c.v x).ofLp k + 0)) - ((c.v x).ofLp k + 0) * (1 * (2 * (c.v x).ofLp k + 0) + 0 * 1)) / (c.r x ^ 2 + e + 0 * (2 * (c.v x).ofLp k + 0)) ^ 2 = w x - 2 * a k x ^ 2
    have := wp x; simp [a,w]; /-> this : 0 < c.r x ^ 2 + e  ⊢ (c.r x ^ 2 + e - (c.v x).ofLp k * (2 * (c.v x).ofLp k)) / (c.r x ^ 2 + e) ^ 2 = (c.r x ^ 2 + e)⁻¹ - 2 * ((c.v x).ofLp k * (c.r x ^ 2 + e)⁻¹) ^ 2 -/ field_simp
  have I (k) : Integrable fun x => (w x-2*a k x^2)*f x^2 :=
    ((W f.d.sq).add ((A k f.d).sq.cm (-2))).i.congr (.of_forall fun x => by ring)
  have J (k) := (A k ((f.d.cm 2).mul (Dv (v k) f).d)).i
  --> J : ∀ (k : Fin 3), Integrable (fun x => a k x * (2 * f x * ((Dv (v k)) f) x)) volume
  have P (k) : ∫ x, a k x*(2*f x*Dv (v k) f x)=-∫ x, (w x-2*a k x^2)*f x^2 :=
    integral_bilinear_hasLineDerivAt_right_eq_neg_left_of_integrable (B:=.mul ℝ ℝ) (I k) (J k) (A k f.d.sq).i (fun x _ => da k x)
      fun x _ => by simpa [Dva h] using ((dif h x).hasFDerivAt.pow 2).hasLineDerivAt (v k)
  refine ⟨W f.d.sq, ?_⟩
  --> ⊢ ∫ (x : X), (c.r x ^ 2 + e)⁻¹ * f x ^ 2 ≤ 4 * ∑ k, ‖(Dv (v k)) f‖ ^ 2
  have K (k) := ((Dv (v k) f).d.sq.i.const_mul 4)
  --> K : ∀ (k : Fin 3), Integrable (fun x => 4 * ((Dv (v k)) f) x ^ 2) volume
  have := integral_mono (W f.d.sq).i (integrable_finsetSum univ fun k _ => (K k).add (((I k).add (J k)).const_mul 2)) (fun x => by
    --> x : X
    --> ⊢ w x * f x ^ 2 ≤ ∑ i, ((fun x => 4 * ((Dv (v i)) f) x ^ 2) + fun x => 2 * ((fun x => (w x - 2 * a i x ^ 2) * f x ^ 2) + fun x => a i x * (2 * f x * ((Dv (v i)) f) x)) x) x
    have : (c.v x 0^2+c.v x 1^2+c.v x 2^2+e)*w x=1 := by rw [← n3]; /-> ⊢ (‖c.v x‖ ^ 2 + e) * w x = 1 -/ exact mul_inv_cancel₀ (wp x).ne'
    have s (k) := sq_nonneg (2*Dv (v k) f x+a k x*f x)
    --> s : ∀ (k : Fin 3), 0 ≤ (2 * ((Dv (v k)) f) x + a k x * f x) ^ 2
    simp only [Fin.sum_univ_three,Pi.add_apply,a] at s ⊢
    --> s : ∀ (k : Fin 3), 0 ≤ (2 * ((Dv (v k)) f) x + (c.v x).ofLp k * w x * f x) ^ 2  ⊢ (long)
    have p : 0 ≤ e*(w x*f x)^2 := by positivity
    linear_combination s 0+s 1+s 2+5*w x*f x^2*this+5*p)
  --> this : ∫ (x : X), w x * f x ^ 2 ≤ ∫ (x : X), ∑ i, ((fun x => 4 * ((Dv (v i)) f) x ^ 2) + fun x => 2 * ((fun x => (w x - 2 * a i x ^ 2) * f x ^ 2) + fun x => a i x * (2 * f x * ((Dv (v i)) f) x)) x) x
  refine this.trans (le_of_eq ?_)
  --> ⊢ ∫ (x : X), ∑ i, ((fun x => 4 * ((Dv (v i)) f) x ^ 2) + fun x => 2 * ((fun x => (w x - 2 * a i x ^ 2) * f x ^ 2) + fun x => a i x * (2 * f x * ((Dv (v i)) f) x)) x) x = 4 * ∑ k, ‖(Dv (v k)) f‖ ^ 2
  rw [integral_finsetSum _ fun k _ => (K k).add (((I k).add (J k)).const_mul 2),mul_sum]
  --> ⊢ ∑ i, ∫ (a_1 : X), … a_1 = ∑ i, 4 * ‖(Dv (v i)) f‖ ^ 2
  congr! 1 with k
  --> k : Fin 3;  a✝ : k ∈ univ
  --> ⊢ ∫ (a_1 : X), ((fun x => 4 * ((Dv (v k)) f) x ^ 2) + fun x => 2 * ((fun x => (w x - 2 * a k x ^ 2) * f x ^ 2) + fun x => a k x * (2 * f x * ((Dv (v k)) f) x)) x) a_1 = 4 * ‖(Dv (v k)) f‖ ^ 2
  rw [integral_add' (K k) (((I k).add (J k)).const_mul 2),integral_const_mul,integral_const_mul,integral_add' (I k) (J k),P,nsq]; /-> ⊢ (4 * ∫ (a : X), ((Dv (v k)) f) a ^ 2) + 2 * ((∫ (a_1 : X), (w a_1 - 2 * a k a_1 ^ 2) * f a_1 ^ 2) + -∫ (x : X), (w x - 2 * a k x ^ 2) * f x ^ 2) = 4 * ∫ (x : X), ((Dv (v k)) f) x ^ 2 -/ ring
lemma hardy {f : Kr} (h : f∈Sm) {c : Ch} (hc : c.ok) : Integrable (fun x => (f x/c.r x)^2) ∧ ∫ x, (f x/c.r x)^2 ≤ 8*kin f f := by
  obtain ⟨v,hv,b⟩ : ∃ v : Fin 3 → X, (∀ k, c.l•(v k).1+c.m•(v k).2=ev k) ∧ ∑ k, ‖Dv (v k) f‖^2 ≤ 2*kin f f := by
    rcases hc with h|h
    --> h : c.l = 1
    · exact ⟨fun k => (ev k,0),by simp [h],by simp [kind,sum_add_distrib]; /-> ⊢ 0 ≤ ∑ x, ‖(Dv (0, ev x)) f‖ ^ 2 -/ positivity⟩
    --> h : c.m = 1
    · exact ⟨fun k => (0,ev k),by simp [h],by simp [kind,sum_add_distrib]; /-> ⊢ 0 ≤ ∑ x, ‖(Dv (ev x, 0)) f‖ ^ 2 -/ positivity⟩
  have H (n : ℕ) := hard0 h c v hv (e:=1/(n+1)) (by positivity)
  --> H : ∀ (n : ℕ), (Dec fun x => (c.r x ^ 2 + 1 / (↑n + 1))⁻¹ * f x ^ 2) ∧ ∫ (x : X), (c.r x ^ 2 + 1 / (↑n + 1))⁻¹ * f x ^ 2 ≤ 4 * ∑ k, ‖(Dv (v k)) f‖ ^ 2
  have m : AEStronglyMeasurable (fun x => (f x/c.r x)^2) := ((f.d.1.measurable.div c.cr.measurable).pow_const 2).aestronglyMeasurable
  have p : 0 ≤ᵐ[volume] fun x => (f x/c.r x)^2 := .of_forall fun x => sq_nonneg _
  have L : ∫⁻ x, .ofReal ((f x/c.r x)^2) ≤ .ofReal (8*kin f f) := by
    refine le_of_tendsto' (lintegral_tendsto_of_tendsto_of_monotone (fun n => (H n).1.1.measurable.ennreal_ofReal.aemeasurable) (.of_forall fun x i j h => by dsimp only; gcongr) ((Ch.ae hc).mono fun x h => ENNReal.tendsto_ofReal ?_)) fun n => ?_
    --> x : X;  h : 0 < c.r x
    --> ⊢ Tendsto (fun n => (c.r x ^ 2 + 1 / (↑n + 1))⁻¹ * f x ^ 2) atTop (𝓝 ((f x / c.r x) ^ 2))
    · rw [show (f x/c.r x)^2=(c.r x^2+0)⁻¹*f x^2 by ring]
      --> ⊢ Tendsto (fun n => (c.r x ^ 2 + 1 / (↑n + 1))⁻¹ * f x ^ 2) atTop (𝓝 ((c.r x ^ 2 + 0)⁻¹ * f x ^ 2))
      exact ((tendsto_one_div_add_atTop_nhds_zero_nat.const_add _).inv₀ (by positivity)).mul_const _
    --> n : ℕ
    --> ⊢ ∫⁻ (x : X), ENNReal.ofReal ((c.r x ^ 2 + 1 / (↑n + 1))⁻¹ * f x ^ 2) ≤ ENNReal.ofReal (8 * (kin f) f)
    · rw [← ofReal_integral_eq_lintegral_ofReal (H n).1.i (.of_forall fun x => by simp only [Pi.zero_apply]; /-> x : X  ⊢ 0 ≤ (c.r x ^ 2 + 1 / (↑n + 1))⁻¹ * f x ^ 2 -/ positivity)]
      --> ⊢ ENNReal.ofReal (∫ (x : X), (c.r x ^ 2 + 1 / (↑n + 1))⁻¹ * f x ^ 2) ≤ ENNReal.ofReal (8 * (kin f) f)
      gcongr; /-> ⊢ ∫ (x : X), (c.r x ^ 2 + 1 / (↑n + 1))⁻¹ * f x ^ 2 ≤ 8 * (kin f) f -/ linarith [(H n).2]
  refine ⟨⟨m,(hasFiniteIntegral_iff_ofReal p).2 (L.trans_lt ENNReal.ofReal_lt_top)⟩,?_⟩
  --> ⊢ ∫ (x : X), (f x / c.r x) ^ 2 ≤ 8 * (kin f) f
  rw [integral_eq_lintegral_of_nonneg_ae p m]; /-> ⊢ (∫⁻ (a : X), ENNReal.ofReal ((f a / c.r a) ^ 2)).toReal ≤ 8 * (kin f) f -/ exact ENNReal.toReal_le_of_le_ofReal (by linarith [kin0 f]) L
lemma poti {g : Kr} (h : g∈Sm) {c : Ch} (hc : c.ok) {f : X → ℝ} (hf : Dec f) : Integrable fun x => f x*g x/c.r x := by
  refine ((hardy h hc).1.add hf.sq.i).mono' (((hf.mul g.d).1.measurable.div c.cr.measurable).aestronglyMeasurable) (.of_forall fun x => ?_)
  --> x : X  ⊢ ‖f x * g x / c.r x‖ ≤ ((fun x => (g x / c.r x) ^ 2) + fun x => f x ^ 2) x
  rw [norm_eq_abs,mul_div_assoc,abs_le,Pi.add_apply]
  --> ⊢ -((g x / c.r x) ^ 2 + f x ^ 2) ≤ f x * (g x / c.r x) ∧ f x * (g x / c.r x) ≤ (g x / c.r x) ^ 2 + f x ^ 2
  constructor <;> nlinarith [sq_nonneg (f x+g x/c.r x),sq_nonneg (f x-g x/c.r x)]
lemma exP (c : Ch) : ∃ B : Bl, c.ok → ∀ g∈Sm, ∀ f, B g f=∫ x, f x*g x/c.r x := by
  by_cases hc : c.ok
  swap; /-> hc : ¬c.ok -/ simp [hc]
  --> hc : c.ok
  let L : (Sm (E:=X)) →ₗ[ℝ] Kr →ₗ[ℝ] ℝ := .mk₂ ℝ (fun g f => ∫ x, f x*g.1 x/c.r x)
    (fun a b f => by simp [mul_add,add_div,integral_add (poti a.2 hc f.d) (poti b.2 hc f.d)])
    (fun a b f => by simp [← integral_const_mul]; congr! 2; /-> a : ℝ;  b : ↥Sm;  f : Kr;  x✝ : X  ⊢ f x✝ * (a * ↑b x✝) / c.r x✝ = a * (f x✝ * ↑b x✝ / c.r x✝) -/ ring)
    (fun a b f => by simp [add_mul,add_div,integral_add (poti a.2 hc b.d) (poti a.2 hc f.d)])
    (fun a b f => by simp [← integral_const_mul]; congr! 2; /-> a : ℝ;  b : ↥Sm;  f : Kr;  x✝ : X  ⊢ a * f x✝ * ↑b x✝ / c.r x✝ = a * (f x✝ * ↑b x✝ / c.r x✝) -/ ring)
  obtain ⟨D,h⟩ := L.exists_extend
  --> D : DS X →ₗ[ℝ] Kr →ₗ[ℝ] ℝ;  h : D ∘ₗ Sm.subtype = L
  exact ⟨D, fun _ g hg f => LinearMap.congr_fun₂ h ⟨g,hg⟩ f⟩
def pot (c : Ch) : Bl := (exP c).choose
lemma potd {g : Kr} (h : g∈Sm) {c : Ch} (hc : c.ok) (f) : pot c g f=∫ x, f x*g x/c.r x := (exP c).choose_spec hc g h f
lemma pots {f g : Kr} (k : f∈Sm) (h : g∈Sm) {c : Ch} (hc : c.ok) : pot c f g=pot c g f := by simp [potd k hc,potd h hc,mul_comm]
lemma potb {g : Kr} (h : g∈Sm) {c : Ch} (hc : c.ok) (f) : |pot c g f| ≤ ‖f‖*√(8*kin g g) := by
  rw [potd h hc]
  --> ⊢ |∫ (x : X), f x * g x / c.r x| ≤ ‖f‖ * √(8 * (kin g) g)
  grw [cs1 (poti h hc f.d) f.d.sq.i (hardy h hc).1 (fun _ => sq_nonneg _) (fun _ => sq_nonneg _) (.of_forall fun x => le_of_eq (by ring)),(hardy h hc).2,← nsq]; /-> ⊢ √(‖f‖ ^ 2) * √(8 * (kin g) g) ≤ ‖f‖ * √(8 * (kin g) g) -/ simp
lemma Dec.r {f : X → ℝ} (h : Dec f) (c : Ch) : Dec fun x => c.r x*f x := h.poly c.cr 1 (|c.l|+|c.m|+‖c.z•ev 2‖) fun x => by
  --> ⊢ |c.r x| ≤ (|c.l| + |c.m| + ‖c.z • ev 2‖) * (1 + ‖x‖) ^ 1
  rw [Ch.r,abs_norm,Ch.v]; grw [norm_sub_le,norm_add_le,norm_smul c.l,norm_smul c.m,norm_fst_le x,norm_snd_le x]
  --> ⊢ ‖c.l‖ * ‖x‖ + ‖c.m‖ * ‖x‖ + ‖c.z • ev 2‖ ≤ (|c.l| + |c.m| + ‖c.z • ev 2‖) * (1 + ‖x‖) ^ 1
  simp only [norm_eq_abs]; /-> ⊢ |c.l| * ‖x‖ + |c.m| * ‖x‖ + ‖c.z • ev 2‖ ≤ (|c.l| + |c.m| + ‖c.z • ev 2‖) * (1 + ‖x‖) ^ 1 -/ nlinarith [abs_nonneg c.l,abs_nonneg c.m,norm_nonneg x,norm_nonneg (c.z•ev 2)]
def mr (c : Ch) : Kr →ₗ[ℝ] Kr := ⟨⟨fun f => ⟨_,f.d.r c⟩,fun _ _ => DS.ext fun _ => mul_add _ _ _⟩,fun _ _ => DS.ext fun _ => mul_left_comm _ _ _⟩
@[simp] lemma mra (c f x) : mr c f x=c.r x*f x := rfl
lemma potm {g : Kr} (h : g∈Sm) {c : Ch} (hc : c.ok) (f) : pot c g (mr c f)=⟪f,g⟫ := by
  rw [potd h hc,ipd]; /-> ⊢ ∫ (x : X), ((mr c) f) x * g x / c.r x = ∫ (x : X), f x * g x -/ exact integral_congr_ae ((Ch.ae hc).mono fun x h => by simp; /-> x : X;  h : 0 < c.r x  ⊢ c.r x * f x * g x / c.r x = f x * g x -/ field_simp)
lemma baz {g : Kr} (h : g∈Sm) {c : Ch} (hc : c.ok) (f) : 2*⟪f,g⟫ ≤ pot c g g+⟪mr c f,f⟫ := by
  rw [potd h hc,ipd,ipd,← integral_const_mul,← integral_add (poti h hc g.d) ((DS.d _).mul f.d).i]
  --> ⊢ ∫ (a : X), 2 * (f a * g a) ≤ ∫ (a : X), g a * g a / c.r a + ((mr c) f) a * f a
  refine integral_mono_ae ((f.d.mul g.d).cm 2).i ((poti h hc g.d).add ((DS.d _).mul f.d).i) ((Ch.ae hc).mono fun x h => ?_)
  --> x : X;  h : 0 < c.r x
  --> ⊢ (fun a => 2 * (f a * g a)) x ≤ (fun a => g a * g a / c.r a + ((mr c) f) a * f a) x
  simp; field_simp; /-> ⊢ 2 * f x * g x * c.r x ≤ g x ^ 2 + f x ^ 2 * c.r x ^ 2 -/ nlinarith [sq_nonneg (g x-c.r x*f x)]
def cl (a : ℕ) : ℝ := if a<3 then 1 else if a<6 then 0 else 1
def cm (a : ℕ) : ℝ := if a<3 then 0 else if a<6 then 1 else -1
def cz (a : ℕ) : ℝ := if a=6 then 0 else if a%3=0 then -0.123 else if a%3=1 then 1.58 else -2.79
def cq (a : ℕ) : ℝ := if a=6 then 1 else if a%3=0 then -3 else if a%3=1 then -2 else -1
def ch (a : ℕ) : Ch := ⟨cl a,cm a,cz a⟩
lemma cho (a) : (ch a).ok := by simp only [Ch.ok,ch,cl,cm]; /-> ⊢ (if a < 3 then 1 else if a < 6 then 0 else 1) = 1 ∨ (if a < 3 then 0 else if a < 6 then 1 else -1) = 1 -/ split_ifs <;> simp
def hq (E : ℝ) : Bl := kin+∑ a∈range 7, cq a•pot (ch a)-E•innerₗ Kr
lemma hqd (E f g) : hq E f g=kin f g+∑ a∈range 7, cq a*pot (ch a) f g-E*⟪f,g⟫ := by simp [hq]
lemma hqs (E) {f g : Kr} (k : f∈Sm) (h : g∈Sm) : hq E f g=hq E g f := by simp only [hqd,kind,pots k h (cho _),real_inner_comm]
lemma potst {f : Kr} (k : f∈Sm) (g) (a b) (h : ∀ x : X, (ch a).r (x.2,x.1)=(ch b).r x) : pot (ch a) (st f) (st g)=pot (ch b) f g := by
  rw [potd k (cho _),potd (stS k) (cho _),← isw]; /-> ⊢ ∫ (x : X), (st g) (x.2, x.1) * (st f) (x.2, x.1) / (ch a).r (x.2, x.1) = ∫ (x : X), g x * f x / (ch b).r x -/ simp [h]
lemma pot3 {f : Kr} (k : f∈Sm) (g) (a) (h : a<3) : pot (ch a) f g=pot (ch (a+3)) (st f) (st g) := by
  rw [potst k]; intro x; /-> x : X  ⊢ (ch (a + 3)).r (x.2, x.1) = (ch a).r x -/ interval_cases a <;> simp [ch,cl,cm,cz,Ch.r,Ch.v]
lemma hq7 (E) {f : Kr} (k : f∈Sm) (g) : hq E f g=kin f g+pot (ch 6) f g+∑ a∈range 3, cq a*pot (ch (a+3)) f g+∑ a∈range 3, cq a*pot (ch (a+3)) (st f) (st g)-E*⟪f,g⟫ := by
  simp [hqd,sum_range_succ,cq,pot3 k g 0,pot3 k g 1,pot3 k g 2]; ring
lemma hqst (E) {f g : Kr} (k : f∈Sm) (h : g∈Sm) : hq E (st f) (st g)=hq E f g := by
  rw [hq7 E k,hq7 E (stS k),potst k g 6 6 fun x => by simp [ch,cl,cm,cz,Ch.r,Ch.v,← sub_eq_add_neg,norm_sub_rev]]
  --> ⊢ (kin (st f)) (st g) + ((pot (ch 6)) f) g + ∑ a ∈ range 3, cq a * ((pot (ch (a + 3))) (st f)) (st g) + ∑ a ∈ range 3, cq a * ((pot (ch (a + 3))) (st (st f))) (st (st g)) - E * ⟪st f, st g⟫ = (kin f) g + ((pot (ch 6)) f) g + ∑ a ∈ range 3, cq a * ((pot (ch (a + 3))) f) g + ∑ a ∈ range 3, cq a * ((pot (ch (a + 3))) (st f)) (st g) - E * ⟪f, g⟫
  simp only [kind,Dst k,Dst h,sti,stst,sum_add_distrib]; /-> ⊢ 1 / 2 * (∑ x, ⟪(Dv (0, ev x)) f, (Dv (0, ev x)) g⟫ + ∑ x, ⟪(Dv (ev x, 0)) f, (Dv (ev x, 0)) g⟫) + ((pot (ch 6)) f) g + … + … - E * ⟪f, g⟫ = 1 / 2 * (∑ x, ⟪(Dv (ev x, 0)) f, (Dv (ev x, 0)) g⟫ + ∑ x, ⟪(Dv (0, ev x)) f, (Dv (0, ev x)) g⟫) + ((pot (ch 6)) f) g + ∑ a ∈ range 3, cq a * ((pot (ch (a + 3))) f) g + … - E * ⟪f, g⟫ -/ ring
lemma hqsy (E) {f g : Kr} (k : f∈Sm) (h : g∈Sm) (e : st g=g) : hq E (sy f) g=hq E f g := by
  have := hqst E k h; rw [e] at this; simp [syd,this]; /-> this : ((hq E) (st f)) g = ((hq E) f) g  ⊢ 2⁻¹ * ((hq E) f) g + 2⁻¹ * ((hq E) f) g = ((hq E) f) g -/ ring
lemma dens2 (E) {f : Kr} (h : f∈Sm) (P : Kr×ℝ×ℝ → Prop) (hP : IsClosed {x | P x})
    (H : ∀ g : Kr, g∈Sm → HasCompactSupport g → P (g,kin g g,hq E g g)) : P (f,kin f f,hq E f f) := by
  obtain ⟨a,h1,h2,h3⟩ := dens h
  --> a : ℕ → DS X;  h1 : ∀ (n : ℕ), a n ∈ Sm ∧ HasCompactSupport ⇑(a n);  h2 : Tendsto a atTop (𝓝 f)
  --> h3 : ∀ (v : X), Tendsto (fun n => (Dv v) (a n)) atTop (𝓝 ((Dv v) f))
  have K : Tendsto (fun n => kin (a n) (a n)) atTop (𝓝 (kin f f)) := by
    simp only [kind]; /-> ⊢ Tendsto (fun n => 1 / 2 * ∑ k, (⟪(Dv (ev k, 0)) (a n), (Dv (ev k, 0)) (a n)⟫ + ⟪(Dv (0, ev k)) (a n), (Dv (0, ev k)) (a n)⟫)) atTop (𝓝 (1 / 2 * ∑ k, (⟪(Dv (ev k, 0)) f, (Dv (ev k, 0)) f⟫ + ⟪(Dv (0, ev k)) f, (Dv (0, ev k)) f⟫))) -/ exact (tendsto_finsetSum _ fun k _ => ((h3 _).inner (h3 _)).add ((h3 _).inner (h3 _))).const_mul _
  refine hP.mem_of_tendsto (h2.prodMk_nhds (K.prodMk_nhds ?_)) (.of_forall fun n => H _ (h1 n).1 (h1 n).2)
  --> ⊢ Tendsto (fun n => ((hq E) (a n)) (a n)) atTop (𝓝 (((hq E) f) f))
  simp only [hqd]; refine (K.add (tendsto_finsetSum _ fun k _ => .const_mul _ ?_)).sub ((h2.inner h2).const_mul _)
  --> k : ℕ;  x✝ : k ∈ range 7
  --> ⊢ Tendsto (fun n => ((pot (ch k)) (a n)) (a n)) atTop (𝓝 (((pot (ch k)) f) f))
  rw [tendsto_iff_norm_sub_tendsto_zero] at h2 ⊢
  --> h2 : Tendsto (fun e => ‖a e - f‖) atTop (𝓝 0)
  --> ⊢ Tendsto (fun e => ‖((pot (ch k)) (a e)) (a e) - ((pot (ch k)) f) f‖) atTop (𝓝 0)
  have := h2.mul ((K.const_mul 8).sqrt.add_const √(8*kin f f)); rw [zero_mul] at this
  --> this : Tendsto (fun x => ‖a x - f‖ * (√(8 * (kin (a x)) (a x)) + √(8 * (kin f) f))) atTop (𝓝 0)
  refine squeeze_zero (fun _ => norm_nonneg _) (fun n => ?_) this
  --> n : ℕ
  --> ⊢ ‖((pot (ch k)) (a n)) (a n) - ((pot (ch k)) f) f‖ ≤ ‖a n - f‖ * (√(8 * (kin (a n)) (a n)) + √(8 * (kin f) f))
  rw [mul_add]; grw [← potb (h1 n).1 (cho k),← potb h (cho k),← abs_add_le]
  --> ⊢ … ≤ |((pot (ch k)) (a n)) (a n - f) + ((pot (ch k)) f) (a n - f)|
  simp [pots h (h1 n).1 (cho k)]
def rho (x : ℝ) := 1/(x*√x)
def gs (D Q : ℝ) := exp (-Q)/(D*√D)
lemma gsr (D Q) : gs D Q=rho D*exp (-Q) := by unfold gs rho; /-> ⊢ rexp (-Q) / (D * √D) = 1 / (D * √D) * rexp (-Q) -/ ring
lemma gsp {D} (h : 0<D) (Q) : 0<gs D Q := by unfold gs; /-> ⊢ 0 < rexp (-Q) / (D * √D) -/ positivity
lemma gsm {D} (h : 0<D) (Q E R) : gs D Q*gs E R=gs (D*E) (Q+R) := by simp only [gs,sqrt_mul h.le,neg_add,exp_add]; /-> ⊢ rexp (-Q) / (D * √D) * (rexp (-R) / (E * √E)) = rexp (-Q) * rexp (-R) / (D * E * (√D * √E)) -/ ring
def gv (s : ℝ) (m x : Space) := gs (π*s) (‖x-m‖^2/s)
lemma gvd {s} (h : 0<s) (m) : Dec (gv s m) := by
  unfold gv; simp only [gsr]; refine Dec.cm ⟨by fun_prop, fun n => ⟨exp (n*‖m‖+n^2*s), fun x => ?_⟩⟩ _
  --> n : ℕ;  x : Space  ⊢ (1 + ‖x‖) ^ n * |rexp (-(‖x - m‖ ^ 2 / s))| ≤ rexp (↑n * ‖m‖ + ↑n ^ 2 * s)
  grw [abs_exp,add_comm 1,add_one_le_exp,← exp_nat_mul,← exp_add]; apply exp_le_exp.2
  --> ⊢ ↑n * ‖x‖ + -(‖x - m‖ ^ 2 / s) ≤ ↑n * ‖m‖ + ↑n ^ 2 * s
  rw [← sub_eq_add_neg]; grw [norm_le_insert' x m]; field_simp
  --> ⊢ ↑n * (‖m‖ + ‖x - m‖) * s - ‖x - m‖ ^ 2 ≤ ↑n * s * (‖m‖ + ↑n * s)
  nlinarith [sq_nonneg (‖x-m‖-n*s),sq_nonneg (n*s),sq_nonneg ‖x-m‖]
lemma p32 {x : ℝ} (h : 0<x) : x^(3/2:ℝ)=x*√x := by rw [sqrt_eq_rpow,← rpow_one_add' h.le] <;> norm_num
def ee (t : ℝ) : ℂ := Complex.exp (-2*π*t*Complex.I)
lemma eea (a b) : ee (a+b)=ee a*ee b := by simp only [ee,← Complex.exp_add]; congr 1; push_cast; ring
@[simp] lemma een (a) : ‖ee a‖=1 := by simp [ee,Complex.norm_exp]
@[fun_prop] lemma eec : Continuous ee := by unfold ee; /-> ⊢ Continuous fun t => Complex.exp (-2 * ↑π * ↑t * Complex.I) -/ fun_prop
lemma gvf {s} (h : 0<s) (m k) : ∫ x, ee ⟪x,k⟫*gv s m x=ee ⟪m,k⟫*exp (-s*(π^2*‖k‖^2)) := by
  rw [← integral_add_right_eq_self _ m]
  --> ⊢ ∫ (x : Space), ee ⟪x + m, k⟫ * ↑(gv s m (x + m)) ∂volume = ee ⟪m, k⟫ * ↑(rexp (-s * (π ^ 2 * ‖k‖ ^ 2)))
  have := GaussianFourier.integral_cexp_neg_mul_sq_norm_add (b:=(s⁻¹:ℝ)) (inv_pos.2 h) (-2*π*Complex.I) k
  --> this : ∫ (v : Space), Complex.exp (-↑s⁻¹ * ↑‖v‖ ^ 2 + -2 * ↑π * Complex.I * ↑⟪k, v⟫) = (↑π / ↑s⁻¹) ^ (↑(Module.finrank ℝ Space) / 2) * Complex.exp ((-2 * ↑π * Complex.I) ^ 2 * ↑‖k‖ ^ 2 / (4 * ↑s⁻¹))
  have e : ((π:ℂ)/(s⁻¹:ℝ))^((Module.finrank ℝ Space:ℂ)/2)=(π*s*√(π*s):ℝ) := by
    rw [← p32 (by positivity),Complex.ofReal_cpow (by positivity)]; /-> ⊢ (↑π / ↑s⁻¹) ^ (↑(Module.finrank ℝ Space) / 2) = ↑(π * s) ^ ↑(3 / 2) -/ simp
  have r : (rho (π*s):ℂ)*(π*s*√(π*s):ℝ)=1 := by norm_cast; unfold rho; /-> ⊢ 1 / (π * s * √(π * s)) * (π * s * √(π * s)) = 1 -/ field_simp
  have := congrArg (ee ⟪m,k⟫*rho (π*s)*·) this
  --> this : ee ⟪m, k⟫ * ↑(rho (π * s)) * … = ee ⟪m, k⟫ * ↑(rho (π * s)) * (… * …)
  simp only [← integral_const_mul,e] at this
  --> this : ∫ (a : Space), ee ⟪m, k⟫ * ↑(rho (π * s)) * Complex.exp (-↑s⁻¹ * ↑‖a‖ ^ 2 + -2 * ↑π * Complex.I * ↑⟪k, a⟫) = ee ⟪m, k⟫ * ↑(rho (π * s)) * (↑(π * s * √(π * s)) * …)
  refine Eq.trans ?_ (this.trans ?_)
  --> ⊢ … = ∫ (a : Space), ee ⟪m, k⟫ * ↑(rho (π * s)) * Complex.exp (-↑s⁻¹ * ↑‖a‖ ^ 2 + -2 * ↑π * Complex.I * ↑⟪k, a⟫)
  · congr 1; ext x; rw [inner_add_left,eea,real_inner_comm k x]; simp [gv,gsr,ee,Complex.exp_add]; /-> x : Space  ⊢ Complex.exp (-(2 * ↑π * ↑⟪k, x⟫ * Complex.I)) * Complex.exp (-(2 * ↑π * ↑⟪m, k⟫ * Complex.I)) * (↑(rho (π * s)) * Complex.exp (-(↑‖x‖ ^ 2 / ↑s))) = Complex.exp (-(2 * ↑π * ↑⟪m, k⟫ * Complex.I)) * ↑(rho (π * s)) * (Complex.exp (-((↑s)⁻¹ * ↑‖x‖ ^ 2)) * Complex.exp (-(2 * ↑π * Complex.I * ↑⟪k, x⟫))) -/ ring_nf
  --> ⊢ ee ⟪m, k⟫ * ↑(rho (π * s)) * (↑(π * s * √(π * s)) * Complex.exp ((-2 * ↑π * Complex.I) ^ 2 * ↑‖k‖ ^ 2 / (4 * ↑s⁻¹))) = …
  · symm; rw [mul_assoc,← mul_assoc (rho _:ℂ),r,one_mul]; push_cast; congr 2; simp [mul_pow]; field_simp; /-> ⊢ -(↑s * ↑‖k‖ ^ 2 * 4) = -(↑s * ↑‖k‖ ^ 2 * 2 ^ 2) -/ ring
lemma gvi {s} (h : 0<s) (m) : ∫ x, gv s m x=1 := by simpa [ee,integral_complex_ofReal] using gvf h m 0
lemma gvm {s t} (h : 0<s) (k : 0<t) (m n x) : gv s m x*gv t n x=gv (s+t) m n*gv (s*t/(s+t)) ((s+t)⁻¹•(t•m+s•n)) x := by
  simp (disch:=positivity) only [gv,gsm]; congr 1
  --> ⊢ π * s * (π * t) = π * (s + t) * (π * (s * t / (s + t)))
  · field_simp
  --> ⊢ ‖x - m‖ ^ 2 / s + ‖x - n‖ ^ 2 / t = ‖n - m‖ ^ 2 / (s + t) + ‖x - (s + t)⁻¹ • (t • m + s • n)‖ ^ 2 / (s * t / (s + t))
  · simp [n3]; field_simp; ring
lemma gvc {s t} (h : 0<s) (k : 0<t) (m n) : ∫ x, gv s m x*gv t n x=gv (s+t) m n := by
  simp_rw [gvm h k,integral_const_mul]; /-> ⊢ gv (s + t) m n * ∫ (a : Space), gv (s * t / (s + t)) ((s + t)⁻¹ • (t • m + s • n)) a = gv (s + t) m n -/ rw [gvi (by positivity),mul_one]
lemma gvs (s m x) : gv s m x=gv s x m := by simp [gv,norm_sub_rev]
structure At where (A B c p q w : ℝ)
namespace At
def D (g : At) := g.A*g.B-g.c*g.c
def ok (g : At) := 0<g.A ∧ 0<g.D
lemma ok.B {g : At} (h : g.ok) : 0<g.B := by have := h.2; unfold D at this; /-> this : 0 < g.A * g.B - g.c * g.c -/ nlinarith [h.1,mul_self_nonneg g.c]
def Q1 (g : At) (x y : ℝ) := (g.B*x^2+g.A*y^2-2*g.c*x*y)/g.D
def Q (g : At) (x : X) := g.Q1 (x.1 0) (x.2 0)+g.Q1 (x.1 1) (x.2 1)+g.Q1 (x.1 2-g.p) (x.2 2-g.q)
def f (g : At) (x : X) := g.w*gs (π*π*g.D) (g.Q x)
def K (g : At) : Kr := ds g.f
def sw (g : At) : At := ⟨g.B,g.A,g.c,g.q,g.p,g.w⟩
def ww (g : At) (w : ℝ) : At := {g with w:=w}
def ht (g : At) (t : ℝ) : At := {g with A:=g.A+t,B:=g.B+t}
def ad (g h : At) : At := ⟨g.A+h.A,g.B+h.B,g.c+h.c,g.p-h.p,g.q-h.q,g.w*h.w⟩
def v (g : At) (c : Ch) := g.A*c.l*c.l+g.B*c.m*c.m+2*g.c*c.l*c.m
def d (g : At) (c : Ch) := c.l*g.p+c.m*g.q-c.z
variable {g h : At}
lemma swD : g.sw.D=g.D := by simp [sw,D,mul_comm]
lemma ok.sw (o : g.ok) : g.sw.ok := ⟨o.B,swD ▸ o.2⟩
lemma ok.ww (o : g.ok) (w) : (g.ww w).ok := o
lemma swf (x : X) : g.sw.f x=g.f (x.2,x.1) := by simp only [f,Q,Q1,swD]; simp only [sw]; congr 2; ring
lemma ok.v (o : g.ok) {c : Ch} (k : c.ok) : 0<g.v c := by
  have := o.2; unfold D at this
  --> this : 0 < g.A * g.B - g.c * g.c
  rcases k with k|k <;> simp only [At.v,k]
  --> k : c.l = 1  ⊢ 0 < g.A * 1 * 1 + g.B * c.m * c.m + 2 * g.c * 1 * c.m
  · nlinarith [o.B,sq_nonneg (g.B*c.m+g.c)]
  --> k : c.m = 1  ⊢ 0 < g.A * c.l * c.l + g.B * 1 * 1 + 2 * g.c * c.l * 1
  · nlinarith [o.1,sq_nonneg (g.A*c.l+g.c)]
lemma ok.ad (o : g.ok) (k : h.ok) : (g.ad h).ok := by
  have a := add_pos o.1 k.1
  --> a : 0 < g.A + h.A
  refine ⟨a,?_⟩
  --> ⊢ 0 < (g.ad h).D
  let c : Ch := ⟨-(g.c+h.c)/(g.A+h.A),1,0⟩
  refine (mul_pos a (add_pos (o.v (c:=c) (.inr rfl)) (k.v (c:=c) (.inr rfl)))).trans_eq ?_
  --> ⊢ (g.A + h.A) * (g.v c + h.v c) = (g.ad h).D
  simp only [D,At.ad,At.v,c]; field_simp; /-> ⊢ g.A * (g.c + h.c) ^ 2 + (g.A + h.A) ^ 2 * g.B + -((g.A + h.A) * g.c * (g.c + h.c) * 2) + (h.A * (g.c + h.c) ^ 2 + (g.A + h.A) ^ 2 * h.B + -((g.A + h.A) * h.c * (g.c + h.c) * 2)) = (g.A + h.A) * ((g.A + h.A) * (g.B + h.B) - (g.c + h.c) ^ 2) -/ ring
lemma ok.ht (o : g.ok) {t} (k : 0 ≤ t) : (g.ht t).ok := by
  have := o.B; obtain ⟨a,b⟩ := o; simp only [ok,At.ht,D] at *; /-> this : 0 < g.B;  a : 0 < g.A;  b : 0 < g.A * g.B - g.c * g.c  ⊢ 0 < g.A + t ∧ 0 < (g.A + t) * (g.B + t) - g.c * g.c -/ constructor <;> nlinarith
lemma ok.fac (o : g.ok) (x y) : g.f (x,y)=g.w*(gv g.A (g.p•ev 2) x*gv (g.D/g.A) (g.q•ev 2+(g.c/g.A)•(x-g.p•ev 2)) y) := by
  obtain ⟨a,b⟩ := o
  --> a : 0 < g.A;  b : 0 < g.D
  simp (disch:=positivity) only [f,gv,gsm]; congr 2
  --> ⊢ π * π * g.D = π * g.A * (π * (g.D / g.A))
  · field_simp
  --> ⊢ g.Q (x, y) = ‖x - g.p • ev 2‖ ^ 2 / g.A + ‖y - …‖ ^ 2 / (g.D / g.A)
  · simp [n3,Q,Q1,ev]; field_simp; unfold D; ring
lemma ok.dec (o : g.ok) : Dec g.f := by
  have a := o.1; have b := o.2; have c := o.B
  --> a : 0 < g.A;  b : 0 < g.D;  c : 0 < g.B
  have q (x y) : (x^2+y^2)/(g.A+g.B) ≤ g.Q1 x y := by
    rw [Q1,div_le_div_iff₀ (by positivity) b,D]; /-> ⊢ (x ^ 2 + y ^ 2) * (g.A * g.B - g.c * g.c) ≤ (g.B * x ^ 2 + g.A * y ^ 2 - 2 * g.c * x * y) * (g.A + g.B) -/ linarith [sq_nonneg (g.B*x-g.c*y),sq_nonneg (g.A*y-g.c*x)]
  have s := add_pos a c
  --> s : 0 < g.A + g.B
  have := (((gvd s (g.p•ev 2)).ten (gvd s (g.q•ev 2))).bm (g:=fun x => exp (‖x.1-g.p•ev 2‖^2/(g.A+g.B)+‖x.2-g.q•ev 2‖^2/(g.A+g.B)-g.Q x)) (by unfold Q Q1; fun_prop) 1 fun x => by
    --> x : X
    --> ⊢ |rexp (‖x.1 - g.p • ev 2‖ ^ 2 / (g.A + g.B) + ‖x.2 - g.q • ev 2‖ ^ 2 / (g.A + g.B) - g.Q x)| ≤ 1
    rw [abs_exp,exp_le_one_iff,Q]; grw [← q,← q,← q]; apply le_of_eq; simp [n3,ev]; ring).cm (g.w*rho (π*π*g.D)/rho (π*(g.A+g.B))^2)
  --> this : Dec fun x => g.w * rho (π * π * g.D) / rho (π * (g.A + g.B)) ^ 2 * (rexp (‖x.1 - g.p • ev 2‖ ^ 2 / (g.A + g.B) + ‖x.2 - g.q • ev 2‖ ^ 2 / (g.A + g.B) - g.Q x) * (gv (g.A + g.B) (g.p • ev 2) x.1 * gv (g.A + g.B) (g.q • ev 2) x.2))
  convert this using 2 with x
  --> x : X
  --> ⊢ g.f x = g.w * rho (π * π * g.D) / rho (π * (g.A + g.B)) ^ 2 * (rexp (‖x.1 - g.p • ev 2‖ ^ 2 / (g.A + g.B) + ‖x.2 - g.q • ev 2‖ ^ 2 / (g.A + g.B) - g.Q x) * (gv (g.A + g.B) (g.p • ev 2) x.1 * gv (g.A + g.B) (g.q • ev 2) x.2))
  have : 0<rho (π*(g.A+g.B)) := by unfold rho; /-> ⊢ 0 < 1 / (π * (g.A + g.B) * √(π * (g.A + g.B))) -/ positivity
  simp only [f,gv,gsr,exp_sub,exp_add,exp_neg]; /-> ⊢ g.w * (rho (π * π * g.D) * (rexp (g.Q x))⁻¹) = … * (rexp (‖x.1 - g.p • ev 2‖ ^ 2 / (g.A + g.B)) * rexp (‖x.2 - g.q • ev 2‖ ^ 2 / (g.A + g.B)) / rexp (g.Q x) * (rho (π * (g.A + g.B)) * (rexp (‖x.1 - g.p • ev 2‖ ^ 2 / (g.A + g.B)))⁻¹ * (rho (π * (g.A + g.B)) * (rexp (‖x.2 - g.q • ev 2‖ ^ 2 / (g.A + g.B)))⁻¹))) -/ field_simp
lemma ok.e (o : g.ok) : ⇑g.K=g.f := o.dec.e
lemma ok.int (o : g.ok) : ∫ x, g.f x=g.w := by
  rw [fub o.dec]; /-> ⊢ ∫ (x : Space) (y : Space), g.f (x, y) = g.w -/ simp only [o.fac,integral_const_mul,gvi (div_pos o.2 o.1),mul_one,gvi o.1]
lemma ok.sm (o : g.ok) : g.K∈Sm := by
  have c : ContDiff ℝ ∞ g.f := by unfold f gs Q Q1; /-> ⊢ ContDiff ℝ ∞ fun x => g.w * (rexp (-((g.B * x.1.ofLp 0 ^ 2 + g.A * x.2.ofLp 0 ^ 2 - 2 * g.c * x.1.ofLp 0 * x.2.ofLp 0) / g.D + (g.B * x.1.ofLp 1 ^ 2 + g.A * x.2.ofLp 1 ^ 2 - 2 * g.c * x.1.ofLp 1 * x.2.ofLp 1) / g.D + (g.B * (x.1.ofLp 2 - g.p) ^ 2 + g.A * (x.2.ofLp 2 - g.q) ^ 2 - 2 * g.c * (x.1.ofLp 2 - g.p) * (x.2.ofLp 2 - g.q)) / g.D)) / (π * π * g.D * √(π * π * g.D))) -/ fun_prop
  refine ⟨o.e ▸ c,fun v => ?_⟩
  --> v : X  ⊢ Dec fun x => (fderiv ℝ (⇑g.K) x) v
  let L : X →ₗ[ℝ] ℝ := ⟨⟨fun x => g.Q (x+v)-g.Q x-g.Q v+g.Q 0,fun x y => by simp [Q,Q1]; ring⟩,fun x y => by simp [Q,Q1]; /-> x : ℝ;  y : X  ⊢ (long) -/ ring⟩
  let M := LinearMap.toContinuousLinearMap L
  let b := (g.Q v-g.Q (-v))/2
  have E (x) (t : ℝ) : g.Q (x+t•v)=g.Q x+t*(M x+b+t*(g.Q v-g.Q 0-b)) := by simp [M,L,b,Q,Q1]; ring
  convert ((o.dec.poly M.continuous 1 ‖M‖ fun x => (M.le_opNorm x).trans (by gcongr; simp)).add (o.dec.cm b)).cm (-1) using 2 with x
  --> x : X  ⊢ (fderiv ℝ (⇑g.K) x) v = -1 * (M x * g.f x + b * g.f x)
  rw [o.e,← (c.differentiable (by simp) x).lineDeriv_eq_fderiv]; simp only [lineDeriv,f,gsr,E]
  --> ⊢ deriv (fun t => g.w * (rho (π * π * g.D) * rexp (-(g.Q x + t * (M x + b + t * (g.Q v - g.Q 0 - b)))))) 0 = -1 * (M x * (g.w * (rho (π * π * g.D) * rexp (-g.Q x))) + b * (g.w * (rho (π * π * g.D) * rexp (-g.Q x))))
  have i := hasDerivAt_id' (0:ℝ)
  --> i : HasDerivAt (fun x => x) 1 0
  rw [((((i.fun_mul ((i.mul_const _).const_add _)).const_add _).fun_neg.exp.const_mul _).const_mul _).deriv]; simp; /-> ⊢ g.w * (rho (π * π * g.D) * (rexp (-g.Q x) * (-b + -M x))) = -(b * …) + -(M x * …) -/ ring
lemma ok.Ksw (o : g.ok) : g.sw.K=st g.K := by ext; /-> x✝ : X  ⊢ g.sw.K x✝ = (st g.K) x✝ -/ simp [o.e,o.sw.e,swf]
lemma ok.Kw (o : g.ok) (a) : (g.ww (a*g.w)).K=a•g.K := by ext; rw [ac,o.e,(o.ww _).e]; /-> x✝ : X  ⊢ (g.ww (a * g.w)).f x✝ = a * g.f x✝ -/ exact mul_assoc _ _ _
lemma ok.K1 (o : g.ok) (a) : (g.ww a).K=a•(g.ww 1).K := by simpa [At.ww] using (o.ww 1).Kw a
def z (g : At) := g.w*gs (π*π*g.D) (g.Q1 g.p g.q)
def pr (g h : At) : At := let s := g.ad h; let u := (s.B*s.p-s.c*s.q)/s.D; let v := (s.A*s.q-s.c*s.p)/s.D
  ⟨(h.D*g.A+g.D*h.A)/s.D,(h.D*g.B+g.D*h.B)/s.D,(h.D*g.c+g.D*h.c)/s.D,g.p-g.A*u-g.c*v,g.q-g.B*v-g.c*u,s.z⟩
lemma prD (o : g.ok) (k : h.ok) : (g.pr h).D=g.D*h.D/(g.ad h).D := by
  have := (o.ad k).2; rw [D]; simp only [pr]; field_simp; simp only [D,ad]; /-> this : 0 < (g.ad h).D  ⊢ ((h.A * h.B - h.c * h.c) * g.A + (g.A * g.B - g.c * g.c) * h.A) * ((h.A * h.B - h.c * h.c) * g.B + (g.A * g.B - g.c * g.c) * h.B) - ((h.A * h.B - h.c * h.c) * g.c + (g.A * g.B - g.c * g.c) * h.c) ^ 2 = (h.A * h.B - h.c * h.c) * (g.A * g.B - g.c * g.c) * ((g.A + h.A) * (g.B + h.B) - (g.c + h.c) * (g.c + h.c)) -/ ring
lemma ok.pr (o : g.ok) (k : h.ok) : (g.pr h).ok := by
  have := (o.ad k).2; rw [ok,prD o k]; obtain ⟨_,_⟩ := o; obtain ⟨_,_⟩ := k; simp only [At.pr]; /-> this : 0 < (g.ad h).D;  left✝¹ : 0 < g.A;  right✝¹ : 0 < g.D;  left✝ : 0 < h.A;  right✝ : 0 < h.D  ⊢ 0 < (h.D * g.A + g.D * h.A) / (g.ad h).D ∧ 0 < g.D * h.D / (g.ad h).D -/ constructor <;> positivity
lemma prf (o : g.ok) (k : h.ok) (x) : g.f x*h.f x=(g.pr h).f x := by
  have := (o.ad k).2; have := o.2; have := k.2
  --> this✝¹ : 0 < (g.ad h).D;  this✝ : 0 < g.D;  this : 0 < h.D
  have q (x y) : (g.pr h).Q1 x y=g.Q1 x y+h.Q1 x y := by simp only [Q1,prD o k]; simp only [pr]; field_simp; /-> ⊢ (h.D * g.B + g.D * h.B) * x ^ 2 + (h.D * g.A + g.D * h.A) * y ^ 2 - x * y * 2 * (h.D * g.c + g.D * h.c) = h.D * (g.B * x ^ 2 + g.A * y ^ 2 - x * y * 2 * g.c) + g.D * (h.B * x ^ 2 + h.A * y ^ 2 - x * y * 2 * h.c) -/ ring
  have r (x y) : g.Q1 (x-g.p) (y-g.q)+h.Q1 (x-h.p) (y-h.q)=(g.ad h).Q1 (g.ad h).p (g.ad h).q+(g.pr h).Q1 (x-(g.pr h).p) (y-(g.pr h).q) := by
    rw [q]; simp only [Q1,pr]; field_simp; simp only [D,ad]; ring
  simp only [f]; rw [show (g.pr h).w=g.w*h.w*gs _ _ from rfl,mul_mul_mul_comm,mul_assoc (g.w*h.w),gsm (by positivity),gsm (by positivity)]; congr 2
  --> ⊢ π * π * g.D * (π * π * h.D) = π * π * (g.ad h).D * (π * π * (g.pr h).D)
  · rw [prD o k]; /-> ⊢ π * π * g.D * (π * π * h.D) = π * π * (g.ad h).D * (π * π * (g.D * h.D / (g.ad h).D)) -/ field_simp
  --> ⊢ g.Q x + h.Q x = (g.ad h).Q1 (g.ad h).p (g.ad h).q + (g.pr h).Q x
  · simp only [Q]; /-> ⊢ g.Q1 (x.1.ofLp 0) (x.2.ofLp 0) + g.Q1 (x.1.ofLp 1) (x.2.ofLp 1) + g.Q1 (x.1.ofLp 2 - g.p) (x.2.ofLp 2 - g.q) + (h.Q1 (x.1.ofLp 0) (x.2.ofLp 0) + h.Q1 (x.1.ofLp 1) (x.2.ofLp 1) + h.Q1 (x.1.ofLp 2 - h.p) (x.2.ofLp 2 - h.q)) = (g.ad h).Q1 (g.ad h).p (g.ad h).q + ((g.pr h).Q1 (x.1.ofLp 0) (x.2.ofLp 0) + (g.pr h).Q1 (x.1.ofLp 1) (x.2.ofLp 1) + (g.pr h).Q1 (x.1.ofLp 2 - (g.pr h).p) (x.2.ofLp 2 - (g.pr h).q)) -/ linarith [q (x.1 0) (x.2 0),q (x.1 1) (x.2 1),r (x.1 2) (x.2 2)]
lemma ip (o : g.ok) (k : h.ok) : ⟪g.K,h.K⟫=(g.ad h).z := by simp only [ipd,o.e,k.e,prf o k]; /-> ⊢ ∫ (x : X), (g.pr h).f x = (g.ad h).z -/ exact (o.pr k).int
def mu (g : At) (c : Ch) (s : ℝ) : At := let k := 1+s*g.v c; let e := s*g.d c/k
  ⟨(g.A+s*g.D*c.m*c.m)/k,(g.B+s*g.D*c.l*c.l)/k,(g.c-s*g.D*c.l*c.m)/k,g.p-e*(g.A*c.l+g.c*c.m),g.q-e*(g.B*c.m+g.c*c.l),g.w*gs k (e*g.d c)⟩
variable {c : Ch} {s : ℝ}
lemma muD (o : g.ok) (k : c.ok) (hs : 0 ≤ s) : (g.mu c s).D=g.D/(1+s*g.v c) := by
  have := o.v k; rw [D]; simp only [mu]; field_simp; simp only [D,v]; /-> this : 0 < g.v c  ⊢ (g.A + s * (g.A * g.B - g.c * g.c) * c.m ^ 2) * (g.B + s * (g.A * g.B - g.c * g.c) * c.l ^ 2) - (g.c - s * (g.A * g.B - g.c * g.c) * c.m * c.l) ^ 2 = (g.A * g.B - g.c * g.c) * (1 + s * (g.A * c.l * c.l + g.B * c.m * c.m + 2 * g.c * c.l * c.m)) -/ ring
lemma ok.mu (o : g.ok) (k : c.ok) (hs : 0 ≤ s) : (g.mu c s).ok := by
  have := o.v k; rw [ok,muD o k hs]; obtain ⟨_,_⟩ := o; simp only [At.mu,mul_assoc _ c.m,← sq]; /-> this : 0 < g.v c;  left✝ : 0 < g.A;  right✝ : 0 < g.D  ⊢ 0 < (g.A + s * g.D * c.m ^ 2) / (1 + s * g.v c) ∧ 0 < g.D / (1 + s * g.v c) -/ constructor <;> positivity
lemma muf (o : g.ok) (k : c.ok) (hs : 0 ≤ s) (x) : (g.mu c s).f x=exp (-s*c.r x^2)*g.f x := by
  have := o.v k; have := o.2
  --> this✝ : 0 < g.v c;  this : 0 < g.D
  have q (x y) : (g.mu c s).Q1 x y=g.Q1 x y+s*(c.l*x+c.m*y)^2 := by simp only [Q1,muD o k hs]; simp only [mu]; field_simp; /-> ⊢ (g.B + s * g.D * c.l ^ 2) * x ^ 2 + (g.A + s * g.D * c.m ^ 2) * y ^ 2 - x * y * 2 * (g.c - s * g.D * c.l * c.m) = g.B * x ^ 2 + g.A * y ^ 2 - x * y * 2 * g.c + s * g.D * (c.l * x + c.m * y) ^ 2 -/ ring
  have r (x y) : s*g.d c/(1+s*g.v c)*g.d c+(g.mu c s).Q1 (x-(g.mu c s).p) (y-(g.mu c s).q)=g.Q1 (x-g.p) (y-g.q)+s*(c.l*x+c.m*y-c.z)^2 := by
    rw [q]; simp only [Q1,mu]; field_simp; simp only [D,v,d]; ring
  simp only [f]; rw [show (g.mu c s).w=g.w*gs _ _ from rfl,mul_assoc,mul_left_comm (exp _),show exp (-s*c.r x^2)=gs 1 (s*c.r x^2) by simp [gs],gsm (by positivity),gsm one_pos]; congr 2
  --> ⊢ (1 + s * g.v c) * (π * π * (g.mu c s).D) = 1 * (π * π * g.D)
  · rw [muD o k hs]; /-> ⊢ (1 + s * g.v c) * (π * π * (g.D / (1 + s * g.v c))) = 1 * (π * π * g.D) -/ field_simp
  --> ⊢ s * g.d c / (1 + s * g.v c) * g.d c + (g.mu c s).Q x = s * c.r x ^ 2 + g.Q x
  · simp only [Q,Ch.r,n3]; simp [Ch.v,ev]; linarith [q (x.1 0) (x.2 0),q (x.1 1) (x.2 1),r (x.1 2) (x.2 2)]
def cp (g h : At) : At := let s := g.B+h.B; let d := h.q-g.q
  ⟨g.A-g.c*g.c/s,h.A-h.c*h.c/s,g.c*h.c/s,g.p+g.c*d/s,h.p-h.c*d/s,g.w*h.w*gs (π*s) (d*d/s)⟩
lemma cpD (o : g.ok) (k : h.ok) : (g.cp h).D=(g.D*h.A+h.D*g.A)/(g.B+h.B) := by
  have := o.B; have := k.B; simp only [D,cp]; field_simp; /-> this✝ : 0 < g.B;  this : 0 < h.B  ⊢ (g.A * (g.B + h.B) - g.c ^ 2) * ((g.B + h.B) * h.A - h.c ^ 2) - g.c ^ 2 * h.c ^ 2 = (g.B + h.B) * (h.A * (g.A * g.B - g.c ^ 2) + g.A * (h.B * h.A - h.c ^ 2)) -/ ring
lemma ok.cp (o : g.ok) (k : h.ok) : (g.cp h).ok := by
  have := o.B; have := k.B; rw [ok,cpD o k]; obtain ⟨_,b⟩ := o; obtain ⟨_,_⟩ := k
  --> this✝ : 0 < g.B;  this : 0 < h.B;  left✝¹ : 0 < g.A;  b : 0 < g.D;  left✝ : 0 < h.A;  right✝ : 0 < h.D
  --> ⊢ 0 < (g.cp h).A ∧ 0 < (g.D * h.A + h.D * g.A) / (g.B + h.B)
  refine ⟨?_,by positivity⟩; simp only [At.cp]; field_simp; unfold D at b; /-> b : 0 < g.A * g.B - g.c * g.c  ⊢ 0 * (g.B + h.B) < g.A * (g.B + h.B) - g.c ^ 2 -/ nlinarith
lemma cpK (o : g.ok) (k : h.ok) : (g.cp h).K=ml g.K (st h.K) := by
  ext x; simp only [mla,sta,o.e,k.e,(o.cp k).e]
  --> x : X  ⊢ (g.cp h).f x = ∫ (y : Space), g.f (x.1, y) * h.f (x.2, y)
  have := o.B; have := k.B; have := o.1; have := k.1; have := o.2; have := k.2
  --> this✝⁴ : 0 < g.B;  this✝³ : 0 < h.B;  this✝² : 0 < g.A;  this✝¹ : 0 < h.A;  this✝ : 0 < g.D
  --> this : 0 < h.D
  simp only [o.fac,k.fac,mul_mul_mul_comm g.w,mul_mul_mul_comm (gv g.A _ _),integral_const_mul]
  --> ⊢ (g.cp h).f x = g.w * h.w * (gv g.A (g.p • ev 2) x.1 * gv h.A (h.p • ev 2) x.2 * ∫ (a : Space), gv (g.D / g.A) (g.q • ev 2 + (g.c / g.A) • (x.1 - g.p • ev 2)) a * gv (h.D / h.A) (h.q • ev 2 + (h.c / h.A) • (x.2 - h.p • ev 2)) a)
  rw [gvc (by positivity) (by positivity),f,show (g.cp h).w=g.w*h.w*gs _ _ from rfl,mul_assoc (g.w*h.w)]
  --> ⊢ g.w * h.w * (gs (π * (g.B + h.B)) ((h.q - g.q) * (h.q - g.q) / (g.B + h.B)) * gs (π * π * (g.cp h).D) ((g.cp h).Q x)) = g.w * h.w * (… * gv (g.D / g.A + h.D / h.A) … …)
  simp (disch:=positivity) only [gv,gsm]; congr 2
  --> ⊢ π * (g.B + h.B) * (π * π * (g.cp h).D) = π * g.A * (π * h.A) * (π * (g.D / g.A + h.D / h.A))
  · rw [cpD o k]; /-> ⊢ π * (g.B + h.B) * (π * π * ((g.D * h.A + h.D * g.A) / (g.B + h.B))) = … -/ field_simp
  --> ⊢ (h.q - g.q) * (h.q - g.q) / (g.B + h.B) + (g.cp h).Q x = ‖x.1 - g.p • ev 2‖ ^ 2 / g.A + ‖x.2 - h.p • ev 2‖ ^ 2 / h.A + ‖h.q • ev 2 + (h.c / h.A) • (x.2 - h.p • ev 2) - …‖ ^ 2 / (g.D / g.A + h.D / h.A)
  · simp only [Q,Q1,cpD o k,n3]; simp [cp,ev]; field_simp; simp only [D]; ring
end At
lemma lapd {α} [MeasureSpace α] {x r : α → ℝ} (h0 : ∀ a, 0 ≤ x a) (hm : Measurable x) (hr : Integrable r) (hx : Integrable fun a => x a*r a)
    {F : ℝ → ℝ} {d} (hF : ∀ t, 0 ≤ t → ∫ a, exp (-t*x a)*r a=F t) (hd : HasDerivAt F (-d) 0) : ∫ a, x a*r a=d := by
  have b {t : ℝ} (h : 0<t) (a) : exp (-t*x a) ≤ 1 := by rw [exp_le_one_iff]; /-> ⊢ -t * x a ≤ 0 -/ nlinarith [h0 a]
  have i {t : ℝ} (h : 0<t) : Integrable fun a => exp (-t*x a)*r a := hr.bdd_mul (c:=1) (Measurable.aestronglyMeasurable (by fun_prop)) (.of_forall fun a => by simpa using b h a)
  have P : ∀ᶠ t : ℝ in 𝓝[>] 0, 0<t := self_mem_nhdsWithin
  rw [← neg_inj,← integral_neg]
  --> ⊢ ∫ (a : α), -(x a * r a) = -d
  refine tendsto_nhds_unique ((tendsto_integral_filter_of_dominated_convergence (F:=fun t a => t⁻¹*(exp (-t*x a)*r a-r a)) _ (P.mono fun t h => (((i h).sub hr).const_mul _).1) (P.mono fun t h => .of_forall fun a => ?_) hx.norm (.of_forall fun a => ?_)).congr' (P.mono fun t h => ?_)) hd.tendsto_slope_zero_right
  --> t : ℝ;  h : 0 < t;  a : α  ⊢ ‖t⁻¹ * (rexp (-t * x a) * r a - r a)‖ ≤ ‖x a * r a‖
  · rw [← sub_one_mul,← mul_assoc,norm_mul _ (r a),norm_mul _ (r a)]; gcongr
    --> ⊢ ‖t⁻¹ * (rexp (-t * x a) - 1)‖ ≤ ‖x a‖
    rw [norm_mul,norm_of_nonneg (h0 a),norm_of_nonneg (by positivity),norm_of_nonpos (by linarith [b h a]),inv_mul_le_iff₀ h]; /-> ⊢ -(rexp (-t * x a) - 1) ≤ t * x a -/ linarith [add_one_le_exp (-t*x a)]
  --> a : α  ⊢ Tendsto (fun n => n⁻¹ * (rexp (-n * x a) * r a - r a)) (𝓝[>] 0) (𝓝 (-(x a * r a)))
  · simpa using (((hasDerivAt_id' (0:ℝ)).fun_neg.mul_const (x a)).exp.mul_const (r a)).tendsto_slope_zero_right
  --> t : ℝ;  h : 0 < t  ⊢ ∫ (a : α), t⁻¹ * (rexp (-t * x a) * r a - r a) = t⁻¹ • (F (0 + t) - F 0)
  · simp only [integral_const_mul,integral_sub (i h) hr,zero_add,← hF t h.le,← hF 0 le_rfl]; /-> ⊢ t⁻¹ * ((∫ (a : α), rexp (-t * x a) * r a) - ∫ (a : α), r a) = t⁻¹ • ((∫ (a : α), rexp (-t * x a) * r a) - ∫ (a : α), rexp (-0 * x a) * r a) -/ simp
lemma gsd {D Q : ℝ → ℝ} {a b t} (h : HasDerivAt D a t) (k : HasDerivAt Q b t) (p : 0<D t) : HasDerivAt (fun t => gs (D t) (Q t)) (-(gs (D t) (Q t)*(3/2*a/D t+b))) t := by
  refine (k.fun_neg.exp.fun_div (h.fun_mul (h.sqrt p.ne')) (by positivity)).congr_deriv ?_
  --> ⊢ (rexp (-Q t) * -b * (D t * √(D t)) - rexp (-Q t) * (a * √(D t) + D t * (a / (2 * √(D t))))) / (D t * √(D t)) ^ 2 = -…
  unfold gs; have e := sq_sqrt p.le; have := sqrt_pos.2 p; generalize √(D t)=s at *; rw [← e]; field_simp; /-> s : ℝ;  e : s ^ 2 = D t;  this : 0 < s  ⊢ -(b * s ^ 2 * 2) - a * (2 + 1) = -(a * 3 + b * s ^ 2 * 2) -/ ring
def m2 (v d s : ℝ) := let k := 1+s*v; gs k (s*d/k*d)*(3/2*v+d*d/k)/k
lemma Dec.r2 {f : X → ℝ} (h : Dec f) (c : Ch) : Dec fun x => c.r x^2*f x := by simpa [pow_two,mul_assoc] using (h.r c).r c
lemma mom2 {g : At} {c : Ch} {s} (o : g.ok) (k : c.ok) (hs : 0 ≤ s) : ∫ x, c.r x^2*(g.mu c s).f x=g.w*m2 (g.v c) (g.d c) s := by
  have := o.v k; have m := (o.mu k hs).dec
  --> this : 0 < g.v c;  m : Dec (g.mu c s).f
  refine lapd (fun _ => sq_nonneg _) (c.cr.measurable.pow_const 2) m.i (m.r2 c).i (F:=fun t => (g.mu c (s+t)).w) (fun t h => ?_) ?_
  --> t : ℝ;  h : 0 ≤ t  ⊢ ∫ (a : X), rexp (-t * c.r a ^ 2) * (g.mu c s).f a = (g.mu c (s + t)).w
  · rw [← (o.mu k (add_nonneg hs h)).int]; simp only [At.muf o k hs,At.muf o k (add_nonneg hs h),← mul_assoc,← exp_add]; congr! 4; /-> x✝ : X  ⊢ -t * c.r x✝ ^ 2 + -s * c.r x✝ ^ 2 = -(s + t) * c.r x✝ ^ 2 -/ ring
  --> ⊢ HasDerivAt (fun t => (g.mu c (s + t)).w) (-(g.w * m2 (g.v c) (g.d c) s)) 0
  · have i := (hasDerivAt_id' (0:ℝ)).const_add s
    --> i : HasDerivAt (fun x => s + x) 1 0
    have j := (i.mul_const (g.v c)).const_add 1
    --> j : HasDerivAt (fun x => 1 + (s + x) * g.v c) (1 * g.v c) 0
    refine ((gsd j (((i.mul_const (g.d c)).fun_div j (by positivity)).mul_const (g.d c)) (by positivity)).const_mul g.w).congr_deriv ?_
    --> ⊢ g.w * -(gs (1 + (s + 0) * g.v c) ((s + 0) * g.d c / (1 + (s + 0) * g.v c) * g.d c) * (3 / 2 * (1 * g.v c) / (1 + (s + 0) * g.v c) + (1 * g.d c * (1 + (s + 0) * g.v c) - (s + 0) * g.d c * (1 * g.v c)) / (1 + (s + 0) * g.v c) ^ 2 * g.d c)) = -(g.w * m2 (g.v c) (g.d c) s)
    simp only [m2,add_zero]; generalize gs _ _=G; field_simp; /-> G : ℝ  ⊢ -(g.w * G * (3 * g.v c * (1 + g.v c * s) + 2 * g.d c ^ 2 * (1 + g.v c * s - g.v c * s))) = -(g.w * G * (3 * g.v c * (1 + g.v c * s) + 2 * g.d c ^ 2)) -/ ring
lemma coul {f : X → ℝ} {c : Ch} (k : c.ok) (hf : Continuous f) (hi : Integrable fun x => f x/c.r x) {v w : ℝ} (hv : 0<v) {H : ℝ → ℝ} (hH : Continuous H)
    (E : ∀ s u : ℝ, u^2=s^2*v/(1+s^2*v) → ∫ x, exp (-s^2*c.r x^2)*f x=w*(H u*rho (1+s^2*v))) : ∫ x, f x/c.r x=w*(2/√π/√v*∫ u in (0:ℝ)..1, H u) := by
  have e (a) {r : ℝ} (h : 0<r) : ∫ s in Set.Ioi (0:ℝ), exp (-s^2*r^2)*a=√π/2*(a/r) := by
    simp_rw [show ∀ s : ℝ, -s^2*r^2=-r^2*s^2 by intro; /-> ⊢ -s✝ ^ 2 * r ^ 2 = -r ^ 2 * s✝ ^ 2 -/ ring]
    --> ⊢ ∫ (s : ℝ) in Set.Ioi 0, rexp (-r ^ 2 * s ^ 2) * a = √π / 2 * (a / r)
    rw [integral_mul_const,integral_gaussian_Ioi,sqrt_div pi_pos.le,sqrt_sq h.le]; /-> ⊢ √π / r / 2 * a = √π / 2 * (a / r) -/ ring
  have I : Integrable (Function.uncurry fun x (s : ℝ) => exp (-s^2*c.r x^2)*f x) (volume.prod (volume.restrict (Set.Ioi 0))) := by
    refine (integrable_prod_iff (Continuous.aestronglyMeasurable (by fun_prop))).2 ⟨(Ch.ae k).mono fun x h => ?_,(hi.norm.const_mul (√π/2)).congr ((Ch.ae k).mono fun x h => ?_)⟩
    --> x : X;  h : 0 < c.r x
    --> ⊢ Integrable (fun y => Function.uncurry (fun x s => rexp (-s ^ 2 * c.r x ^ 2) * f x) (x, y)) (volume.restrict (Set.Ioi 0))
    · simpa [mul_comm] using ((integrable_exp_neg_mul_sq (pow_pos h 2)).mul_const (f x)).restrict (s:=Set.Ioi 0)
    --> x : X;  h : 0 < c.r x
    --> ⊢ (fun x => √π / 2 * ‖f x / c.r x‖) x = (fun x => ∫ (y : ℝ) in Set.Ioi 0, ‖Function.uncurry (fun x s => rexp (-s ^ 2 * c.r x ^ 2) * f x) (x, y)‖) x
    · simp only [Function.uncurry,norm_eq_abs,abs_mul,abs_exp,e _ h,abs_div,abs_of_pos h]
  have J := integral_integral_swap I
  --> J : ∫ (x : X), ∫ (y : ℝ) in Set.Ioi 0, rexp (-y ^ 2 * c.r x ^ 2) * f x = ∫ (y : ℝ) in Set.Ioi 0, ∫ (x : X), rexp (-y ^ 2 * c.r x ^ 2) * f x
  rw [integral_congr_ae ((Ch.ae k).mono fun x h => e (f x) h),integral_const_mul] at J
  --> J : √π / 2 * ∫ (a : X), f a / c.r a = ∫ (y : ℝ) in Set.Ioi 0, ∫ (x : X), rexp (-y ^ 2 * c.r x ^ 2) * f x
  let u (s : ℝ) := sin (arctan (s*√v))
  have p (s : ℝ) : (s*√v)^2=s^2*v := by rw [mul_pow,sq_sqrt hv.le]
  have L := integral_Ioi_of_hasDerivAt_of_tendsto' (f:=fun s => w/√v*∫ t in (0:ℝ)..u s, H t) (m:=w/√v*∫ t in (0:ℝ)..1, H t) (fun s _ => by
    --> s : ℝ;  x✝ : s ∈ Set.Ici 0
    --> ⊢ HasDerivAt (fun s => w / √v * ∫ (t : ℝ) in 0..u s, H t) (∫ (x : X), Function.uncurry (fun x s => rexp (-s ^ 2 * c.r x ^ 2) * f x) (x, s)) s
    refine (((hH.integral_hasStrictDerivAt 0 _).hasDerivAt.comp s ((hasDerivAt_id' s).mul_const √v).arctan.sin).const_mul _).congr_deriv ?_
    --> ⊢ w / √v * (H (sin (arctan (s * √v))) * (cos (arctan (s * √v)) * (1 / (1 + (s * √v) ^ 2) * (1 * √v)))) = ∫ (x : X), …
    simp only [Function.uncurry]
    --> ⊢ … = ∫ (x : X), rexp (-s ^ 2 * c.r x ^ 2) * f x
    rw [E s (sin (arctan (s*√v))) (by rw [sin_sq_arctan,p]),cos_arctan,p,rho]; generalize H _=G; field_simp) I.integral_prod_right (by
    --> ⊢ Tendsto (fun s => w / √v * ∫ (t : ℝ) in 0..u s, H t) atTop (𝓝 (w / √v * ∫ (t : ℝ) in 0..1, H t))
    refine ((hH.integral_hasStrictDerivAt 0 1).hasDerivAt.continuousAt.tendsto.comp ?_).const_mul _
    --> ⊢ Tendsto u atTop (𝓝 1)
    rw [← sin_pi_div_two]
    --> ⊢ Tendsto u atTop (𝓝 (sin (π / 2)))
    exact (continuous_sin.tendsto _).comp ((tendsto_arctan_atTop.mono_right nhdsWithin_le_nhds).comp (tendsto_id.atTop_mul_const (sqrt_pos.2 hv))))
  --> L : ∫ (x : ℝ) in Set.Ioi 0, ∫ (x_1 : X), Function.uncurry (fun x s => rexp (-s ^ 2 * c.r x ^ 2) * f x) (x_1, x) = (w / √v * ∫ (t : ℝ) in 0..1, H t) - w / √v * ∫ (t : ℝ) in 0..u 0, H t
  have := J.trans L
  --> this : √π / 2 * ∫ (a : X), f a / c.r a = (w / √v * ∫ (t : ℝ) in 0..1, H t) - w / √v * ∫ (t : ℝ) in 0..u 0, H t
  simp only [u,zero_mul,arctan_zero,sin_zero,intervalIntegral.integral_same] at this
  --> this : √π / 2 * ∫ (a : X), f a / c.r a = (w / √v * ∫ (t : ℝ) in 0..1, H t) - w / √v * 0
  field_simp at this ⊢; /-> this : (√π * ∫ (a : X), f a / c.r a) * √v = 2 * w * ((∫ (t : ℝ) in 0..1, H t) - 0)  ⊢ (√π * ∫ (a : X), f a / c.r a) * √v = 2 * w * ∫ (t : ℝ) in 0..1, H t -/ linarith
def cu (v d : ℝ) := 2/√π/√v*∫ u in (0:ℝ)..1, exp (-(d*d/v)*u^2)
def m1 (v d : ℝ) := (d*d+v/2)*cu v d+v/√π/√v*exp (-(d*d/v))
lemma potA {g h : At} {c : Ch} (o : g.ok) (p : h.ok) (k : c.ok) : pot c g.K h.K=(g.pr h).w*cu ((g.pr h).v c) ((g.pr h).d c) := by
  have i := poti o.sm k h.K.d; have r := o.pr p; have := r.v k
  --> i : Integrable (fun x => h.K x * g.K x / c.r x) volume;  r : (g.pr h).ok;  this : 0 < (g.pr h).v c
  rw [potd o.sm k]; simp only [o.e,p.e,mul_comm (h.f _),At.prf o p] at i ⊢
  --> i : Integrable (fun x => (g.pr h).f x / c.r x) volume
  --> ⊢ ∫ (x : X), (g.pr h).f x / c.r x = (g.pr h).w * cu ((g.pr h).v c) ((g.pr h).d c)
  refine coul k r.dec.1 i this (by fun_prop) fun s u e => ?_
  --> s u : ℝ;  e : u ^ 2 = s ^ 2 * (g.pr h).v c / (1 + s ^ 2 * (g.pr h).v c)
  --> ⊢ ∫ (x : X), rexp (-s ^ 2 * c.r x ^ 2) * (g.pr h).f x = (g.pr h).w * (rexp (-((g.pr h).d c * (g.pr h).d c / (g.pr h).v c) * u ^ 2) * rho (1 + s ^ 2 * (g.pr h).v c))
  simp only [← At.muf r k (sq_nonneg s),(r.mu k (sq_nonneg s)).int]
  --> ⊢ ((g.pr h).mu c (s ^ 2)).w = …
  simp only [At.mu,gsr,e,mul_comm (rho _)]; congr 3; /-> ⊢ -(s ^ 2 * (g.pr h).d c / (1 + s ^ 2 * (g.pr h).v c) * (g.pr h).d c) = … * (s ^ 2 * (g.pr h).v c / (1 + s ^ 2 * (g.pr h).v c)) -/ field_simp
lemma mom1 {g : At} {c : Ch} (o : g.ok) (k : c.ok) : ∫ x, c.r x*g.f x=g.w*m1 (g.v c) (g.d c) := by
  have hv := o.v k
  --> hv : 0 < g.v c
  have e (x) : c.r x^2*g.f x/c.r x=c.r x*g.f x := by by_cases h : c.r x=0; simp [h]; /-> h : ¬c.r x = 0 -/ field_simp
  have := coul (w:=g.w) k (o.dec.r2 c).1 (by simpa only [e] using (o.dec.r c).i) hv (H:=fun u => exp (-(g.d c*g.d c/g.v c)*u^2)*((3/2*g.v c+g.d c^2*(1-u^2))*(1-u^2))) (by fun_prop) fun s u e => by
    --> s u : ℝ;  e : u ^ 2 = s ^ 2 * g.v c / (1 + s ^ 2 * g.v c)
    --> ⊢ ∫ (x : X), rexp (-s ^ 2 * c.r x ^ 2) * (c.r x ^ 2 * g.f x) = g.w * (rexp (-(g.d c * g.d c / g.v c) * u ^ 2) * ((3 / 2 * g.v c + g.d c ^ 2 * (1 - u ^ 2)) * (1 - u ^ 2)) * rho (1 + s ^ 2 * g.v c))
    simp only [mul_left_comm (exp _) (c.r _^2),← At.muf o k (sq_nonneg s),mom2 o k (sq_nonneg s),m2,gsr,e]; field_simp; /-> ⊢ g.w * rho (1 + s ^ 2 * g.v c) * (g.v c * (1 + s ^ 2 * g.v c) * 3 + g.d c ^ 2 * 2) = g.w * rho (1 + s ^ 2 * g.v c) * (1 + s ^ 2 * g.v c - s ^ 2 * g.v c) * (g.v c * (1 + s ^ 2 * g.v c) * 3 + g.d c ^ 2 * 2 * (1 + s ^ 2 * g.v c - s ^ 2 * g.v c)) -/ ring
  --> this : ∫ (x : X), c.r x ^ 2 * g.f x / c.r x = g.w * (2 / √π / √(g.v c) * ∫ (u : ℝ) in 0..1, rexp (-(g.d c * g.d c / g.v c) * u ^ 2) * ((3 / 2 * g.v c + g.d c ^ 2 * (1 - u ^ 2)) * (1 - u ^ 2)))
  simp only [e] at this; rw [this]; congr 1
  --> this : ∫ (x : X), c.r x * g.f x = …
  --> ⊢ 2 / √π / √(g.v c) * ∫ (u : ℝ) in 0..1, rexp (-(g.d c * g.d c / g.v c) * u ^ 2) * ((3 / 2 * g.v c + g.d c ^ 2 * (1 - u ^ 2)) * (1 - u ^ 2)) = m1 (g.v c) (g.d c)
  generalize g.v c=v at *; generalize g.d c=d
  --> v : ℝ;  hv : 0 < v
  --> this : ∫ (x : X), c.r x * g.f x = g.w * (2 / √π / √v * ∫ (u : ℝ) in 0..1, rexp (-(g.d c * g.d c / v) * u ^ 2) * ((3 / 2 * v + g.d c ^ 2 * (1 - u ^ 2)) * (1 - u ^ 2)))
  --> d : ℝ
  --> ⊢ 2 / √π / √v * ∫ (u : ℝ) in 0..1, rexp (-(d * d / v) * u ^ 2) * ((3 / 2 * v + d ^ 2 * (1 - u ^ 2)) * (1 - u ^ 2)) = m1 v d
  rw [intervalIntegral.integral_eq_sub_of_hasDerivAt (f:=fun u => (d*d+v/2)*(∫ u in (0:ℝ)..u, exp (-(d*d/v)*u^2))+(v*u-v/2*u^3)*exp (-(d*d/v)*u^2)) _ (Continuous.intervalIntegrable (by fun_prop) _ _)]
  --> ⊢ 2 / √π / √v * (((d * d + v / 2) * ∫ (u : ℝ) in 0..1, rexp (-(d * d / v) * u ^ 2)) + (v * 1 - v / 2 * 1 ^ 3) * rexp (-(d * d / v) * 1 ^ 2) - (((d * d + v / 2) * ∫ (u : ℝ) in 0..0, rexp (-(d * d / v) * u ^ 2)) + (v * 0 - v / 2 * 0 ^ 3) * rexp (-(d * d / v) * 0 ^ 2))) = m1 v d
  · simp [m1,cu]; /-> ⊢ 2 / √π / √v * (((d * d + v / 2) * ∫ (u : ℝ) in 0..1, rexp (-(d * d / v * u ^ 2))) + (v - v / 2) * rexp (-(d * d / v))) = (d * d + v / 2) * (2 / √π / √v * ∫ (u : ℝ) in 0..1, rexp (-(d * d / v * u ^ 2))) + v / √π / √v * rexp (-(d * d / v)) -/ ring
  --> ⊢ ∀ x ∈ Set.uIcc 0 1, HasDerivAt (fun u => ((d * d + v / 2) * ∫ (u : ℝ) in 0..u, rexp (-(d * d / v) * u ^ 2)) + (v * u - v / 2 * u ^ 3) * rexp (-(d * d / v) * u ^ 2)) (rexp (-(d * d / v) * x ^ 2) * ((3 / 2 * v + d ^ 2 * (1 - x ^ 2)) * (1 - x ^ 2))) x
  · intro u _; have i := hasDerivAt_id' u
    --> u : ℝ;  a✝ : u ∈ Set.uIcc 0 1;  i : HasDerivAt (fun x => x) 1 u
    --> ⊢ HasDerivAt … (rexp (-(d * d / v) * u ^ 2) * ((3 / 2 * v + d ^ 2 * (1 - u ^ 2)) * (1 - u ^ 2))) u
    refine (((Continuous.integral_hasStrictDerivAt (by fun_prop) 0 u).hasDerivAt.const_mul _).fun_add (((i.const_mul v).fun_sub ((i.fun_pow 3).const_mul _)).fun_mul ((i.fun_pow 2).const_mul _).exp)).congr_deriv ?_
    --> ⊢ (d * d + v / 2) * rexp (-(d * d / v) * u ^ 2) + ((v * 1 - v / 2 * (↑3 * u ^ (3 - 1) * 1)) * rexp (-(d * d / v) * u ^ 2) + (v * u - v / 2 * u ^ 3) * (rexp (-(d * d / v) * u ^ 2) * (-(d * d / v) * (↑2 * u ^ (2 - 1) * 1)))) = rexp (-(d * d / v) * u ^ 2) * …
    simp; field_simp; /-> ⊢ d ^ 2 * 2 + v + (v * (2 - u ^ 2 * 3) + -(d ^ 2 * 2 * u ^ 2 * (2 - u ^ 2))) = (1 - u ^ 2) * (v * 3 + d ^ 2 * 2 * (1 - u ^ 2)) -/ ring
lemma mrA {g h : At} {c : Ch} (o : g.ok) (p : h.ok) (k : c.ok) : ⟪mr c g.K,h.K⟫=(g.pr h).w*m1 ((g.pr h).v c) ((g.pr h).d c) := by
  simp only [ipd,mra,o.e,p.e,mul_assoc,At.prf o p,mom1 (o.pr p) k]
section
variable {V : Type} [NormedAddCommGroup V] [InnerProductSpace ℝ V] [FiniteDimensional ℝ V] [MeasurableSpace V] [BorelSpace V]
lemma fe (f : V → ℂ) (k) : 𝓕 f k=∫ x, ee ⟪x,k⟫*f x := by simp [fourier_eq',ee]
lemma fc {f : V → ℂ} (h : Integrable f) : Continuous (𝓕 f) := VectorFourier.fourierIntegral_continuous continuous_fourierChar continuous_inner h
lemma ffl {f g : V → ℂ} (h : Integrable f) (k : Integrable g) : ∫ x, 𝓕 f x*g x=∫ x, f x*𝓕 g x := by
  have := VectorFourier.integral_fourierIntegral_smul_eq_flip (L:=innerₗ V) continuous_fourierChar continuous_inner h k
  rw [flip_innerₗ] at this; exact this
lemma fl2 {f : V → ℂ} (h : Integrable f) (k : MemLp f 2) : ⇑(𝓕 (k.toLp f) : Lp ℂ 2 (volume : Measure V)) =ᵐ[volume] 𝓕 f := …  -- left out, as it's proved elsewhere
lemma plan {f g : V → ℂ} (a : Integrable f) (b : MemLp f 2) (c : Integrable g) (d : MemLp g 2) :
    Integrable (fun k => ⟪𝓕 f k,𝓕 g k⟫) ∧ ∫ k, ⟪𝓕 f k,𝓕 g k⟫=∫ x, ⟪f x,g x⟫ := by
  have e := (fl2 a b).comp₂ (inner ℝ) (fl2 c d)
  --> e : (fun x => ⟪↑↑(𝓕 (MemLp.toLp f b)) x, ↑↑(𝓕 (MemLp.toLp g d)) x⟫) =ᵐ[volume] fun x => ⟪𝓕 f x, 𝓕 g x⟫
  refine ⟨(L2.integrable_inner _ _).congr e,?_⟩
  --> ⊢ ∫ (k : V), ⟪𝓕 f k, 𝓕 g k⟫ = ∫ (x : V), ⟪f x, g x⟫
  rw [← integral_congr_ae e,← integral_congr_ae (b.coeFn_toLp.comp₂ (inner ℝ) d.coeFn_toLp),← L2.inner_def,← L2.inner_def]
  --> ⊢ ⟪𝓕 (MemLp.toLp f b), 𝓕 (MemLp.toLp g d)⟫ = ⟪MemLp.toLp f b, MemLp.toLp g d⟫
  simp only [real_inner_eq_norm_add_mul_self_sub_norm_mul_self_sub_norm_mul_self_div_two,← FourierTransform.fourier_add,Lp.norm_fourier_eq]
end
section
variable {E : Type} [NormedAddCommGroup E] [NormedSpace ℝ E] [FiniteDimensional ℝ E] [MeasureSpace E] [BorelSpace E] [(volume : Measure E).IsAddHaarMeasure]
lemma DS.l2 (f : DS E) : MemLp (fun x => (f x:ℂ)) 2 := ((memLp_two_iff_integrable_sq f.d.i.1).2 f.d.sq.i).ofReal
lemma DS.l1 (f : DS E) : Integrable (fun x => (f x:ℂ)) := f.d.i.ofReal
lemma DS.ie (f : DS E) {L : E → ℝ} (h : Continuous L) : Integrable fun x => ee (L x)*f x := f.l1.bdd_mul (c:=1) (eec.comp h).aestronglyMeasurable (by simp)
lemma fD {f : DS E} (h : f∈Sm) (L : E → ℝ) (c : Continuous L) (v) (l : ∀ x (t : ℝ), L (x+t•v)=L x+t*L v) : ∫ x, ee (L x)*Dv v f x=(2*π*L v:ℝ)*Complex.I*∫ x, ee (L x)*f x := by
  have := integral_bilinear_hasLineDerivAt_right_eq_neg_left_of_integrable (μ:=volume) (B:=ContinuousLinearMap.mul ℝ ℂ) (v:=v) (f:=fun x => ee (L x)) (g:=fun x => (f x:ℂ)) (g':=fun x => (Dv v f x:ℂ)) (f':=fun x => -((2*π*L v:ℝ)*Complex.I)*ee (L x))
    (by simpa only [ContinuousLinearMap.mul_apply',mul_assoc _ (ee _)] using (f.ie c).const_mul _) (DS.ie _ c) (f.ie c) (fun x _ => by
      --> x : E;  x✝ : x ∈ tsupport fun x => ↑(f x)
      --> ⊢ HasLineDerivAt ℝ (fun x => ee (L x)) (-(↑(2 * π * L v) * Complex.I) * ee (L x)) x v
      simp only [HasLineDerivAt,l,ee]
      --> ⊢ HasDerivAt (fun t => Complex.exp (-2 * ↑π * ↑(L x + t * L v) * Complex.I)) (-(↑(2 * π * L v) * Complex.I) * Complex.exp (-2 * ↑π * ↑(L x) * Complex.I)) 0
      refine (((((hasDerivAt_id' (0:ℝ)).mul_const (L v)).const_add (L x)).ofReal_comp.const_mul _).mul_const _).cexp.congr_deriv ?_
      --> ⊢ Complex.exp (-2 * ↑π * ↑(L x + 0 * L v) * Complex.I) * (-2 * ↑π * ↑(1 * L v) * Complex.I) = -(↑(2 * π * L v) * Complex.I) * …
      simp; ring) fun x _ => by rw [Dva h]; /-> x : E;  x✝ : x ∈ tsupport fun x => ee (L x)  ⊢ HasLineDerivAt ℝ (fun x => ↑(f x)) (↑((fderiv ℝ (⇑f) x) v)) x v -/ exact HasDerivAt.ofReal_comp ((dif h x).hasFDerivAt.hasLineDerivAt v)
  --> this : ∫ (x : E), ((ContinuousLinearMap.mul ℝ ℂ) (ee (L x))) ↑(((Dv v) f) x) = -∫ (x : E), ((ContinuousLinearMap.mul ℝ ℂ) (-(↑(2 * π * L v) * Complex.I) * ee (L x))) ↑(f x)
  simp only [ContinuousLinearMap.mul_apply',mul_assoc _ (ee _),integral_const_mul] at this
  --> this : ∫ (x : E), ee (L x) * ↑(((Dv v) f) x) = -(-(↑(2 * π * L v) * Complex.I) * ∫ (a : E), ee (L a) * ↑(f a))
  rw [this]; /-> ⊢ -(-(↑(2 * π * L v) * Complex.I) * ∫ (a : E), ee (L a) * ↑(f a)) = … -/ ring
end
lemma ic (a b : ℂ) : ⟪a,b⟫=a.re*b.re+a.im*b.im := by simp [Complex.inner]; ring
def FT (k : X) : Kr →ₗ[ℝ] ℂ := ⟨⟨fun f => ∫ x : X, ee (⟪x.1,k.1⟫+⟪x.2,k.2⟫)*f x,fun f g => by
  --> ⊢ ∫ (x : X), ee (⟪x.1, k.1⟫ + ⟪x.2, k.2⟫) * ↑((f + g) x) = (∫ (x : X), ee (⟪x.1, k.1⟫ + ⟪x.2, k.2⟫) * ↑(f x)) + ∫ (x : X), ee (⟪x.1, k.1⟫ + ⟪x.2, k.2⟫) * ↑(g x)
  simp only [aa,Complex.ofReal_add,mul_add]; exact integral_add (f.ie (by fun_prop)) (g.ie (by fun_prop))⟩,fun c f => by simp [mul_left_comm _ (c:ℂ),integral_const_mul]⟩
lemma FTd (k f) : FT k f=∫ x : X, ee (⟪x.1,k.1⟫+⟪x.2,k.2⟫)*f x := rfl
def sp (f g : Kr) (k : X) := ⟪FT k f,FT k g⟫
lemma sp0 (f k) : 0 ≤ sp f f k := real_inner_self_nonneg
lemma spl (f g) : Integrable (sp f g) ∧ ∫ k, sp f g k=⟪f,g⟫ := by
  have m := WithLp.volume_preserving_ofLp Space Space
  --> m : MeasurePreserving WithLp.ofLp volume volume
  have n : MeasurableEmbedding (@WithLp.ofLp 2 X) := (MeasurableEquiv.toLp 2 X).symm.measurableEmbedding
  have := plan (m.integrable_comp_of_integrable f.l1) (f.l2.comp_measurePreserving m) (m.integrable_comp_of_integrable g.l1) (g.l2.comp_measurePreserving m)
  --> this : Integrable (fun k => ⟪𝓕 ((fun x => ↑(f x)) ∘ WithLp.ofLp) k, 𝓕 ((fun x => ↑(g x)) ∘ WithLp.ofLp) k⟫) volume ∧ ∫ (k : WithLp 2 (Space × Space)), ⟪𝓕 ((fun x => ↑(f x)) ∘ WithLp.ofLp) k, 𝓕 ((fun x => ↑(g x)) ∘ WithLp.ofLp) k⟫ = ∫ (x : WithLp 2 (Space × Space)), ⟪((fun x => ↑(f x)) ∘ WithLp.ofLp) x, ((fun x => ↑(g x)) ∘ WithLp.ofLp) x⟫
  have e (f : Kr) (k) : 𝓕 ((fun x => (f x:ℂ))∘@WithLp.ofLp 2 X) k=FT k.ofLp f := by rw [fe,FTd,← m.integral_comp n]; /-> ⊢ ∫ (x : WithLp 2 X), ee ⟪x, k⟫ * ((fun x => ↑(f x)) ∘ WithLp.ofLp) x = ∫ (x : WithLp 2 (Space × Space)), ee (⟪x.ofLp.1, k.ofLp.1⟫ + ⟪x.ofLp.2, k.ofLp.2⟫) * ↑(f x.ofLp) ∂volume -/ rfl
  simp only [e] at this
  --> this : Integrable (fun k => ⟪(FT k.ofLp) f, (FT k.ofLp) g⟫) volume ∧ ∫ (k : WithLp 2 (Space × Space)), ⟪(FT k.ofLp) f, (FT k.ofLp) g⟫ = …
  refine ⟨(m.integrable_comp_emb n).1 this.1,?_⟩
  --> ⊢ ∫ (k : X), sp f g k = ⟪f, g⟫
  rw [ipd,← m.integral_comp n,← m.integral_comp n]; refine this.2.trans ?_; simp only [ic]; /-> ⊢ ∫ (x : WithLp 2 (Space × Space)), (((fun x => ↑(f x)) ∘ WithLp.ofLp) x).re * (((fun x => ↑(g x)) ∘ WithLp.ofLp) x).re + (((fun x => ↑(f x)) ∘ WithLp.ofLp) x).im * (((fun x => ↑(g x)) ∘ WithLp.ofLp) x).im = ∫ (x : WithLp 2 (Space × Space)), f x.ofLp * g x.ofLp ∂volume -/ simp
def xx (k : X) := π^2*(‖k.1‖^2+‖k.2‖^2)
lemma xx0 (k) : 0 ≤ xx k := by unfold xx; /-> ⊢ 0 ≤ π ^ 2 * (‖k.1‖ ^ 2 + ‖k.2‖ ^ 2) -/ positivity
@[fun_prop] lemma xxm : Measurable xx := by unfold xx; /-> ⊢ Measurable fun k => π ^ 2 * (‖k.1‖ ^ 2 + ‖k.2‖ ^ 2) -/ fun_prop
lemma spk {f g} (a : f∈Sm) (b : g∈Sm) : Integrable (fun k => xx k*sp f g k) ∧ kin f g=2*∫ k, xx k*sp f g k := by
  have d {f} (h : f∈Sm) (k v) : FT k (Dv v f)=(2*π*(⟪v.1,k.1⟫+⟪v.2,k.2⟫):ℝ)*Complex.I*FT k f :=
    fD h (fun x : X => ⟪x.1,k.1⟫+⟪x.2,k.2⟫) (by fun_prop) v fun x t => by simp [inner_add_left,inner_smul_left]; /-> a : f✝ ∈ Sm;  h : f ∈ Sm;  k v x : X;  t : ℝ  ⊢ ⟪x.1, k.1⟫ + t * ⟪v.1, k.1⟫ + (⟪x.2, k.2⟫ + t * ⟪v.2, k.2⟫) = ⟪x.1, k.1⟫ + ⟪x.2, k.2⟫ + t * (⟪v.1, k.1⟫ + ⟪v.2, k.2⟫) -/ ring
  have e (k) : xx k*sp f g k=1/4*∑ i, (sp (Dv (ev i,0) f) (Dv (ev i,0) g) k+sp (Dv (0,ev i) f) (Dv (0,ev i) g) k) := by
    simp only [sp,d a,d b,ic,ip3,xx,n3]; simp [Fin.sum_univ_three,ev]; ring
  have i (a b c d) : Integrable fun k => sp a b k+sp c d k := (spl a b).1.add (spl c d).1
  simp only [e]; refine ⟨(integrable_finsetSum _ fun _ _ => i ..).const_mul _,?_⟩
  --> ⊢ (kin f) g = 2 * ∫ (k : X), 1 / 4 * ∑ i, (sp ((Dv (ev i, 0)) f) ((Dv (ev i, 0)) g) k + sp ((Dv (0, ev i)) f) ((Dv (0, ev i)) g) k)
  rw [integral_const_mul,integral_finsetSum _ fun _ _ => i ..]; simp only [integral_add (spl _ _).1 (spl _ _).1,(spl _ _).2,kind]; /-> ⊢ 1 / 2 * ∑ k, (⟪(Dv (ev k, 0)) f, (Dv (ev k, 0)) g⟫ + ⟪(Dv (0, ev k)) f, (Dv (0, ev k)) g⟫) = 2 * (1 / 4 * ∑ x, (⟪(Dv (ev x, 0)) f, (Dv (ev x, 0)) g⟫ + ⟪(Dv (0, ev x)) f, (Dv (0, ev x)) g⟫)) -/ ring
lemma FTA {g : At} (o : g.ok) (k) : FT k g.K=exp (-π^2*(g.A*‖k.1‖^2+g.B*‖k.2‖^2+2*g.c*⟪k.1,k.2⟫))•(g.w*ee (g.p*k.1 2+g.q*k.2 2)) := by
  rw [FTd]; refine (integral_prod _ (g.K.ie (by fun_prop))).trans ?_
  --> ⊢ ∫ (x : Space) (y : Space), ee (⟪(x, y).1, k.1⟫ + ⟪(x, y).2, k.2⟫) * ↑(g.K (x, y)) = …
  have e (x) : ∫ y, ee (⟪x,k.1⟫+⟪y,k.2⟫)*g.K (x,y)=g.w*(ee ((g.q-g.c/g.A*g.p)*k.2 2)*exp (-(g.D/g.A)*(π^2*‖k.2‖^2)))*(ee ⟪x,k.1+(g.c/g.A)•k.2⟫*gv g.A (g.p•ev 2) x) := by
    simp only [o.e,o.fac,eea,← mul_assoc g.w,Complex.ofReal_mul,mul_mul_mul_comm (ee _) (ee _),integral_const_mul,gvf (div_pos o.2 o.1)]
    --> ⊢ ee ⟪x, k.1⟫ * (↑g.w * ↑(gv g.A (g.p • ev 2) x)) * (ee ⟪g.q • ev 2 + (g.c / g.A) • (x - g.p • ev 2), k.2⟫ * …) = ↑g.w * (ee ((g.q - g.c / g.A * g.p) * k.2.ofLp 2) * ↑(rexp (-(g.D / g.A) * (π ^ 2 * ‖k.2‖ ^ 2)))) * …
    have : ⟪g.q•ev 2+(g.c/g.A)•(x-g.p•ev 2),k.2⟫=(g.q-g.c/g.A*g.p)*k.2 2+⟪x,(g.c/g.A)•k.2⟫ := by simp [ip3,ev]; /-> ⊢ g.c / g.A * x.ofLp 0 * k.2.ofLp 0 + g.c / g.A * x.ofLp 1 * k.2.ofLp 1 + (g.q + g.c / g.A * (x.ofLp 2 - g.p)) * k.2.ofLp 2 = … + (x.ofLp 0 * (g.c / g.A * k.2.ofLp 0) + x.ofLp 1 * (g.c / g.A * k.2.ofLp 1) + x.ofLp 2 * (g.c / g.A * k.2.ofLp 2)) -/ ring
    rw [this,inner_add_right,eea,eea]; /-> ⊢ … * (… * ee ⟪x, (g.c / g.A) • k.2⟫ * …) = ↑g.w * (ee ((g.q - g.c / g.A * g.p) * k.2.ofLp 2) * ↑(rexp (-(g.D / g.A) * (π ^ 2 * ‖k.2‖ ^ 2)))) * (ee ⟪x, k.1⟫ * ee ⟪x, (g.c / g.A) • k.2⟫ * ↑(gv g.A (g.p • ev 2) x)) -/ ring
  simp only [e,integral_const_mul,gvf o.1]
  --> ⊢ ↑g.w * (ee ((g.q - g.c / g.A * g.p) * k.2.ofLp 2) * ↑(rexp (-(g.D / g.A) * (π ^ 2 * ‖k.2‖ ^ 2)))) * (ee ⟪g.p • ev 2, k.1 + (g.c / g.A) • k.2⟫ * ↑(rexp (-g.A * (π ^ 2 * ‖k.1 + (g.c / g.A) • k.2‖ ^ 2)))) = …
  rw [mul_assoc,mul_mul_mul_comm,← eea,← Complex.ofReal_mul,← exp_add,← mul_assoc,mul_comm,Complex.real_smul]; have := o.1
  --> this : 0 < g.A
  --> ⊢ ↑(rexp (-(g.D / g.A) * (π ^ 2 * ‖k.2‖ ^ 2) + -g.A * …)) * (↑g.w * ee ((g.q - g.c / g.A * g.p) * k.2.ofLp 2 + ⟪g.p • ev 2, k.1 + (g.c / g.A) • k.2⟫)) = ↑(rexp …) * …
  congr 2
  --> ⊢ rexp … = rexp …
  · congr 1; simp [n3,ip3,At.D]; field_simp; ring
  --> ⊢ ee ((g.q - g.c / g.A * g.p) * k.2.ofLp 2 + ⟪g.p • ev 2, k.1 + (g.c / g.A) • k.2⟫) = ee (g.p * k.1.ofLp 2 + g.q * k.2.ofLp 2)
  · congr 1; simp [ip3,ev]; /-> ⊢ … + g.p * (k.1.ofLp 2 + g.c / g.A * k.2.ofLp 2) = g.p * k.1.ofLp 2 + g.q * k.2.ofLp 2 -/ ring
lemma FTh {g : At} (o : g.ok) {t} (p : (g.ht t).ok) (k) : FT k (g.ht t).K=exp (-t*xx k)•FT k g.K := by
  rw [FTA o,FTA p,smul_smul,← exp_add]; simp only [At.ht,xx]; congr 2; /-> ⊢ -π ^ 2 * ((g.A + t) * ‖k.1‖ ^ 2 + (g.B + t) * ‖k.2‖ ^ 2 + 2 * g.c * ⟪k.1, k.2⟫) = -t * (π ^ 2 * (‖k.1‖ ^ 2 + ‖k.2‖ ^ 2)) + -π ^ 2 * (g.A * ‖k.1‖ ^ 2 + g.B * ‖k.2‖ ^ 2 + 2 * g.c * ⟪k.1, k.2⟫) -/ ring
lemma sph {g : At} (o : g.ok) {t} (p : (g.ht t).ok) (f k) : sp (g.ht t).K f k=exp (-t*xx k)*sp g.K f k := by rw [sp,FTh o p,real_inner_smul_left,sp]
lemma spA {g h : At} (o : g.ok) (p : h.ok) {t} (k : 0 ≤ t) : ∫ k, exp (-t*xx k)*sp g.K h.K k=((g.ad h).ht t).z := by
  simp only [← sph o (o.ht k),(spl _ _).2,At.ip (o.ht k) p]; congr 1; /-> ⊢ (g.ht t).ad h = (g.ad h).ht t -/ simp [At.ad,At.ht,add_right_comm]
def At.T (s : At) := 3*(s.A+s.B)/s.D-2*(((s.B*s.p-s.c*s.q)/s.D)^2+((s.A*s.q-s.c*s.p)/s.D)^2)
lemma kinA {g h : At} (o : g.ok) (p : h.ok) : kin g.K h.K=(g.ad h).z*(g.ad h).T := by
  rw [(spk o.sm p.sm).2,lapd xx0 xxm (spl _ _).1 (spk o.sm p.sm).1 (fun t k => spA o p k) (d:=(g.ad h).z*(g.ad h).T/2)]; /-> ⊢ 2 * ((g.ad h).z * (g.ad h).T / 2) = (g.ad h).z * (g.ad h).T -/ ring
  --> ⊢ HasDerivAt (fun t => ((g.ad h).ht t).z) (-((g.ad h).z * (g.ad h).T / 2)) 0
  have b := (o.ad p).2; generalize g.ad h=s at *
  --> s : At;  b : 0 < s.D  ⊢ HasDerivAt (fun t => (s.ht t).z) (-(s.z * s.T / 2)) 0
  have i (a : ℝ) := (hasDerivAt_id' (0:ℝ)).const_add a
  --> i : ∀ (a : ℝ), HasDerivAt (fun x => a + x) 1 0
  have z : s.ht 0=s := by simp [At.ht]
  have d : HasDerivAt (fun t => (s.ht t).D) _ 0 := ((i s.A).fun_mul (i s.B)).sub_const (s.c*s.c)
  --> d : HasDerivAt (fun t => (s.ht t).D) (1 * (s.B + 0) + (s.A + 0) * 1) 0
  have q : HasDerivAt (fun t => (s.ht t).Q1 s.p s.q) _ 0 := ((((i s.B).mul_const _).fun_add ((i s.A).mul_const _)).sub_const (2*s.c*s.p*s.q)).fun_div d (by rw [z]; /-> ⊢ s.D ≠ 0 -/ exact b.ne')
  --> q : HasDerivAt (fun t => (s.ht t).Q1 s.p s.q) (((1 * s.p ^ 2 + 1 * s.q ^ 2) * (s.ht 0).D - ((s.B + 0) * s.p ^ 2 + (s.A + 0) * s.q ^ 2 - 2 * s.c * s.p * s.q) * (1 * (s.B + 0) + (s.A + 0) * 1)) / (s.ht 0).D ^ 2) 0
  refine ((gsd (d.const_mul (π*π)) q (by rw [z]; positivity)).const_mul s.w).congr_deriv ?_
  --> ⊢ s.w * -(gs (π * π * (s.ht 0).D) ((s.ht 0).Q1 s.p s.q) * (3 / 2 * (π * π * (1 * (s.B + 0) + (s.A + 0) * 1)) / (π * π * (s.ht 0).D) + ((1 * s.p ^ 2 + 1 * s.q ^ 2) * (s.ht 0).D - ((s.B + 0) * s.p ^ 2 + (s.A + 0) * s.q ^ 2 - 2 * s.c * s.p * s.q) * (1 * (s.B + 0) + (s.A + 0) * 1)) / (s.ht 0).D ^ 2)) = -(s.z * s.T / 2)
  simp only [z,At.z,At.T]; generalize gs _ _=G; field_simp; unfold At.D; /-> G : ℝ  ⊢ -(s.w * G * (3 * (s.B + 0 + (s.A + 0)) * (s.A * s.B - s.c * s.c) + 2 * ((s.A * s.B - s.c * s.c) * (s.p ^ 2 + s.q ^ 2) - (s.B + 0 + (s.A + 0)) * (… - 2 * s.p * s.q * s.c)))) = -(s.w * G * (3 * (s.A * s.B - s.c * s.c) * (s.A + s.B) - 2 * ((s.B * s.p - s.q * s.c) ^ 2 + (s.A * s.q - s.p * s.c) ^ 2))) -/ ring
lemma dual {f e : Kr} (h : e∈Sm) {B : X → ℝ} (i : Integrable fun k => B k*sp f f k) (b : ∀ k, 1 ≤ B k*(2*xx k+1)) : |⟪f,e⟫| ≤ √(∫ k, B k*sp f f k)*√(kin e e+‖e‖^2) := by
  have j := (spk h h).1.const_mul 2
  --> j : Integrable (fun x => 2 * (xx x * sp e e x)) volume
  rw [← real_inner_self_eq_norm_sq,← (spl _ _).2,← (spl _ _).2,(spk h h).2,← integral_const_mul,← integral_add j (spl _ _).1]
  --> ⊢ |∫ (k : X), sp f e k| ≤ √(∫ (k : X), B k * sp f f k) * √(∫ (a : X), 2 * (xx a * sp e e a) + sp e e a)
  refine cs1 (spl _ _).1 i (j.add (spl _ _).1) (fun k => mul_nonneg (by nlinarith [b k,xx0 k]) (sp0 _ _)) (fun k => by nlinarith [xx0 k,sp0 e k]) (.of_forall fun k => ?_)
  --> k : X  ⊢ sp f e k ^ 2 ≤ B k * sp f f k * (2 * (xx k * sp e e k) + sp e e k)
  have : sp f e k*sp f e k ≤ sp f f k*sp e e k := real_inner_mul_inner_self_le _ _
  linarith [mul_le_mul_of_nonneg_right (b k) (mul_nonneg (sp0 f k) (sp0 e k))]
lemma cdiff {y : ℝ} (h : 0 ≤ y) : |2*y-(exp y-exp (-y))| ≤ 3e-17*exp (1000000*y) := by
  have a : |2*y-(exp y-exp (-y))| ≤ 4*y^3*exp y := by
    have e := add_one_le_exp y; have p := pow_nonneg h 3
    --> e : y + 1 ≤ rexp y;  p : 0 ≤ y ^ 3
    rcases le_total y 1 with k|k
    --> k : y ≤ 1
    · have a := exp_bound (x:=y) (by rwa [abs_of_nonneg h]) (n:=3) (by simp)
      --> a : |rexp y - ∑ m ∈ range 3, y ^ m / ↑m.factorial| ≤ |y| ^ 3 * (↑(Nat.succ 3) / (↑(Nat.factorial 3) * ↑3))
      have b := exp_bound (x:=-y) (by rwa [abs_neg,abs_of_nonneg h]) (n:=3) (by simp)
      --> b : |rexp (-y) - ∑ m ∈ range 3, (-y) ^ m / ↑m.factorial| ≤ |(-y)| ^ 3 * (↑(Nat.succ 3) / (↑(Nat.factorial 3) * ↑3))
      norm_num [sum_range_succ,abs_of_nonneg h,Nat.factorial,abs_le] at a b
      --> a : 1 + y + y ^ 2 / 2 ≤ rexp y + y ^ 3 * (2 / 9) ∧ rexp y ≤ y ^ 3 * (2 / 9) + (1 + y + y ^ 2 / 2)
      --> b : 1 + -y + y ^ 2 / 2 ≤ rexp (-y) + y ^ 3 * (2 / 9) ∧ rexp (-y) ≤ y ^ 3 * (2 / 9) + (1 + -y + y ^ 2 / 2)
      rw [abs_le]; /-> ⊢ -(4 * y ^ 3 * rexp y) ≤ 2 * y - (rexp y - rexp (-y)) ∧ 2 * y - (rexp y - rexp (-y)) ≤ 4 * y ^ 3 * rexp y -/ constructor <;> nlinarith [one_le_exp h]
    --> k : 1 ≤ y
    · have : 1 ≤ y^3 := one_le_pow₀ k
      rw [abs_le]; constructor <;> nlinarith [exp_pos (-y),exp_le_one_iff.2 (neg_nonpos.2 h)]
  have b := pow_div_factorial_le_exp (999999*y) (by positivity) 3
  --> b : (999999 * y) ^ 3 / ↑(Nat.factorial 3) ≤ rexp (999999 * y)
  rw [show 1000000*y=999999*y+y by ring,exp_add,← mul_assoc]; refine a.trans (mul_le_mul_of_nonneg_right ?_ (exp_pos _).le)
  --> ⊢ 4 * y ^ 3 ≤ 3e-17 * rexp (999999 * y)
  norm_num [Nat.factorial] at b; /-> b : (999999 * y) ^ 3 / 6 ≤ rexp (999999 * y) -/ linarith [pow_nonneg h 3]
lemma kinD {g : At} (o : g.ok) {h : ℝ} (p : 0<h) (a : (g.ht (-h)).ok) (b : (g.ht (-(1000000*h))).ok) {e} (s : e∈Sm) :
    |kin g.K e-⟪h⁻¹•((g.ht (-h)).K-(g.ht h).K),e⟫| ≤ 3e-17/h*‖(g.ht (-(1000000*h))).K‖*‖e‖ := by
  have j := (spk o.sm s).1.const_mul 2
  --> j : Integrable (fun x => 2 * (xx x * sp g.K e x)) volume
  rw [← norm_smul_of_nonneg (t:=3e-17/h) (by positivity),(spk o.sm s).2,← integral_const_mul]; simp only [norm_eq_sqrt_real_inner (F:=Kr),← (spl _ _).2]
  --> ⊢ |(∫ (a : X), 2 * (xx a * sp g.K e a)) - ∫ (k : X), sp (h⁻¹ • ((g.ht (-h)).K - (g.ht h).K)) e k| ≤ √(∫ (k : X), sp ((3e-17 / h) • (g.ht (-(1000000 * h))).K) ((3e-17 / h) • (g.ht (-(1000000 * h))).K) k) * √(∫ (k : X), sp e e k)
  rw [← integral_sub j (spl _ _).1]
  --> ⊢ |∫ (a : X), 2 * (xx a * sp g.K e a) - sp … e a| ≤ …
  refine cs1 (j.sub (spl _ _).1) (spl _ _).1 (spl _ _).1 (sp0 _) (sp0 _) (.of_forall fun k => ?_)
  --> k : X  ⊢ (2 * (xx k * sp g.K e k) - sp … e k) ^ 2 ≤ … * sp e e k
  have c := cdiff (mul_nonneg p.le (xx0 k))
  --> c : |2 * (h * xx k) - (rexp (h * xx k) - rexp (-(h * xx k)))| ≤ 3e-17 * rexp (1000000 * (h * xx k))
  have := div_le_div_of_nonneg_right (mul_le_mul (sq_le_sq' (abs_le.1 c).1 (abs_le.1 c).2) (real_inner_mul_inner_self_le (FT k g.K) (FT k e)) (mul_self_nonneg _) (sq_nonneg _)) (sq_nonneg h)
  --> this : (2 * (h * xx k) - (rexp (h * xx k) - rexp (-(h * xx k)))) ^ 2 * (⟪(FT k) g.K, (FT k) e⟫ * ⟪(FT k) g.K, (FT k) e⟫) / h ^ 2 ≤ (3e-17 * rexp (1000000 * (h * xx k))) ^ 2 * (⟪(FT k) g.K, (FT k) g.K⟫ * ⟪(FT k) e, (FT k) e⟫) / h ^ 2
  simp only [sp,map_smul,map_sub,FTh o a,FTh o b,FTh o (o.ht p.le),real_inner_smul_left,real_inner_smul_right,inner_sub_left,neg_neg,neg_mul]
  --> ⊢ (2 * (xx k * ⟪(FT k) g.K, (FT k) e⟫) - h⁻¹ * (rexp (h * xx k) * ⟪(FT k) g.K, (FT k) e⟫ - rexp (-(h * xx k)) * ⟪(FT k) g.K, (FT k) e⟫)) ^ 2 ≤ 3e-17 / h * (rexp (1000000 * h * xx k) * (3e-17 / h * (rexp (1000000 * h * xx k) * ⟪(FT k) g.K, (FT k) g.K⟫))) * ⟪(FT k) e, (FT k) e⟫
  refine le_trans (le_of_eq ?_) (this.trans (le_of_eq ?_)) <;> field_simp
def tri (n : ℕ) (f : ℕ → ℕ → ℝ) := ∑ i∈range n, (2*∑ j∈range i, f i j+f i i)
lemma trie {n} {f g : ℕ → ℕ → ℝ} (h : ∀ i<n, ∀ j<n, f i j=g i j) (s : ∀ i<n, ∀ j<n, g i j=g j i) : tri n f=∑ i∈range n, ∑ j∈range n, g i j := by
  induction n with
  --> h : ∀ i < 0, ∀ j < 0, f i j = g i j;  s : ∀ i < 0, ∀ j < 0, g i j = g j i
  --> ⊢ tri 0 f = ∑ i ∈ range 0, ∑ j ∈ range 0, g i j
  | zero => rfl
  | succ n ih =>
    --> ih : (∀ i < n, ∀ j < n, f i j = g i j) → (∀ i < n, ∀ j < n, g i j = g j i) → tri n f = ∑ i ∈ range n, ∑ j ∈ range n, g i j
    --> h : ∀ i < n + 1, ∀ j < n + 1, f i j = g i j;  s : ∀ i < n + 1, ∀ j < n + 1, g i j = g j i
    --> ⊢ tri (n + 1) f = ∑ i ∈ range (n + 1), ∑ j ∈ range (n + 1), g i j
    have := ih (by grind) (by grind)
    --> this : tri n f = ∑ i ∈ range n, ∑ j ∈ range n, g i j
    have a : ∑ j∈range n, f n j=∑ j∈range n, g n j := sum_congr rfl (by grind)
    have b : ∑ j∈range n, g j n=∑ j∈range n, g n j := sum_congr rfl (by grind)
    simp only [tri,sum_range_succ,sum_add_distrib] at *; linarith [h n (by omega) n (by omega)]
lemma sc {M} [AddCommMonoid M] {n} {f g : ℕ → M} (h : ∀ i<n, f i=g i) : ∑ i∈range n, f i=∑ i∈range n, g i := sum_congr rfl (by simpa)
lemma sg {M} [AddCommMonoid M] (n m) (f : ℕ → ℕ → M) : ∑ i∈range (n*m), f (i/m) (i%m)=∑ i∈range n, ∑ j∈range m, f i j := by
  induction n with
  | zero => simp
  | succ n ih =>
    rw [add_one_mul,sum_range_add,ih,sum_range_succ]; congr 1; refine sc fun i h => ?_
    rw [mul_comm,Nat.mul_add_div (by omega)]; simp [Nat.div_eq_of_lt h,Nat.mod_eq_of_lt h]
lemma dm {i n m : ℕ} (h : i<n*m) : i/m<n ∧ i%m< m := ⟨Nat.div_lt_of_lt_mul (by rwa [mul_comm]),Nat.mod_lt _ (Nat.pos_of_ne_zero (by rintro rfl; simp at h))⟩
def toA (g : ℕ → ℝ) : At := ⟨g 0,g 1,g 2,g 3,g 4,g 5⟩
def At.fr (g : At) (f : ℕ) := if f=0 then g.A else if f=1 then g.B else if f=2 then g.c else if f=3 then g.p else if f=4 then g.q else g.w
@[simp] lemma tf (g : At) : toA (fun f => g.fr f)=g := rfl
lemma tite (c : Prop) [Decidable c] (a b : ℕ → ℝ) : toA (fun f => if c then a f else b f)=if c then toA a else toA b := by split_ifs <;> rfl
def scl (x : ℝ) (g : ℕ → ℝ) (f : ℕ) := if f=5 then x*g f else g f
def swi (f : ℕ) : ℕ := if f=0 then 1 else if f=1 then 0 else if f=3 then 4 else if f=4 then 3 else f
def At.Is (g : At) (f : Kr) := g.ok ∧ g.K=f
lemma At.Is.scl {g f} (h : (toA g).Is f) (x) : (toA (scl x g)).Is (x•f) := ⟨h.1,h.2 ▸ h.1.Kw x⟩
structure Ls where (n : ℕ) (g : ℕ → ℕ → ℝ)
def cuN (v d : ℝ) := if 0<v ∧ 0.000000000001<d*d then (2/√π*∫ t in (0:ℝ)..d/√v, exp (-t^2))/d else 2/√π/√v*∫ t in (0:ℝ)..1, t^(2*0)*exp (-(d*d/v)*t^2)
lemma cuE : cuN=cu := by
  ext v d; unfold cuN cu; split_ifs with h
  --> v d : ℝ;  h : 0 < v ∧ 1e-12 < d * d
  · have : d≠0 := by rintro rfl; /-> h : 0 < v ∧ 1e-12 < 0 * 0  ⊢ False -/ norm_num at h
    have e := intervalIntegral.mul_integral_comp_mul_left (f:=fun t => exp (-t^2)) (a:=0) (b:=1) (c:=d/√v)
    --> e : d / √v * ∫ (x : ℝ) in 0..1, rexp (-(d / √v * x) ^ 2) = ∫ (x : ℝ) in d / √v * 0..d / √v * 1, rexp (-x ^ 2)
    simp only [mul_zero,mul_one,mul_pow,div_pow,sq_sqrt h.1.le] at e
    --> e : d / √v * ∫ (x : ℝ) in 0..1, rexp (-(d ^ 2 / v * x ^ 2)) = ∫ (x : ℝ) in 0..d / √v, rexp (-x ^ 2)
    rw [← e]; simp only [neg_mul,← sq]; /-> ⊢ 2 / √π * (d / √v * ∫ (x : ℝ) in 0..1, rexp (-(d ^ 2 / v * x ^ 2))) / d = 2 / √π / √v * ∫ (u : ℝ) in 0..1, rexp (-(d ^ 2 / v * u ^ 2)) -/ field_simp
  --> v d : ℝ;  h : ¬(0 < v ∧ 1e-12 < d * d)
  · simp
def m1N (v d : ℝ) := (d*d+v/2)*cuN v d+v/√π/√v*exp (-(d*d/v))
lemma m1E : m1N=m1 := by unfold m1N m1; /-> ⊢ (fun v d => (d * d + v / 2) * cuN v d + v / √π / √v * rexp (-(d * d / v))) = fun v d => (d * d + v / 2) * cu v d + v / √π / √v * rexp (-(d * d / v)) -/ rw [cuE]
def fS (g h : At) := (g.ad h).z
def fH (E : ℝ) (g h : At) := (g.pr h).w*((g.ad h).T-E+∑ a∈range 7, cq a*cuN ((g.pr h).v (ch a)) ((g.pr h).d (ch a)))
def fR (g h : At) := (g.pr h).w*m1N ((g.pr h).v (ch 6)) ((g.pr h).d (ch 6))
def fY (F : At → At → ℝ) (g h : At) := if g.w=0 then 0 else (F g h+F g h.sw)/2
def Rep (F : At → At → ℝ) (B : Bl) := ∀ g h : At, g.ok → h.ok → F g h=B g.K h.K
lemma rS : Rep fS (innerₗ Kr) := fun _ _ a b => (At.ip a b).symm
lemma rH (E) : Rep (fH E) (hq E) := fun g h a b => by
  --> ⊢ fH E g h = ((hq E) g.K) h.K
  simp only [hqd,kinA a b,At.ip a b,potA a b (cho _),fH,cuE,show (g.ad h).z=(g.pr h).w from rfl,mul_left_comm (cq _),← mul_sum]; /-> ⊢ (g.pr h).w * ((g.ad h).T - E + ∑ x ∈ range 7, cq x * cu ((g.pr h).v (ch x)) ((g.pr h).d (ch x))) = (g.pr h).w * (g.ad h).T + (g.pr h).w * ∑ i ∈ range 7, cq i * cu ((g.pr h).v (ch i)) ((g.pr h).d (ch i)) - E * (g.pr h).w -/ ring
lemma rR : Rep fR ((innerₗ Kr).comp (mr (ch 6))) := fun _ _ a b => by rw [fR,m1E]; /-> ⊢ (x✝¹.pr x✝).w * m1 ((x✝¹.pr x✝).v (ch 6)) ((x✝¹.pr x✝).d (ch 6)) = ((innerₗ Kr ∘ₗ mr (ch 6)) x✝¹.K) x✝.K -/ exact (mrA a b (cho _)).symm
lemma Rep.y {F B} (r : Rep F B) : Rep (fY F) (B.compl₂ sy) := fun g h a b => by
  --> ⊢ fY F g h = ((LinearMap.compl₂ B sy) g.K) h.K
  unfold fY; split_ifs with z
  --> z : g.w = 0  ⊢ 0 = ((LinearMap.compl₂ B sy) g.K) h.K
  · have : g.K=0 := by ext; /-> x✝ : X  ⊢ g.K x✝ = 0 x✝ -/ simp [a.e,At.f,z]
    simp [this]
  --> z : ¬g.w = 0  ⊢ (F g h + F g h.sw) / 2 = ((LinearMap.compl₂ B sy) g.K) h.K
  · simp [r g h a b,r g _ a b.sw,b.Ksw,syd]; /-> ⊢ ((B g.K) h.K + (B g.K) (st h.K)) / 2 = 2⁻¹ * (B g.K) h.K + 2⁻¹ * (B g.K) (st h.K) -/ ring
namespace Ls
def a (L : Ls) (i) := toA (L.g i)
def ok (L : Ls) := ∀ i<L.n, (L.a i).ok
def K (L : Ls) := ∑ i∈range L.n, (L.a i).K
def Is (L : Ls) (f : Kr) := L.ok ∧ L.K=f
def cat (L M : Ls) : Ls := ⟨L.n+M.n,fun i f => if i<L.n then L.g i f else M.g (i-L.n) f⟩
def sca (L : Ls) (x : ℝ) : Ls := ⟨L.n,fun i => scl x (L.g i)⟩
def sw (L : Ls) : Ls := ⟨L.n,fun i f => L.g i (swi f)⟩
def dbl (L : Ls) := (L.cat L.sw).sca (1/2)
def grid (n m : ℕ) (F : ℕ → ℕ → ℕ → ℝ) : Ls := ⟨n*m,fun i => F (i/m) (i%m)⟩
def cp (L M : Ls) := grid L.n M.n fun i j => ((L.a i).cp (M.a j)).fr
def sq (L : Ls) := grid L.n L.n fun i j => scl (if j< i then 2 else if i=j then 1 else 0:ℕ) ((L.a i).cp (L.a j)).fr
def fo (L : Ls) : Ls := ⟨L.n,fun i f => if L.g i 0<1.0000001*L.g i 1 then L.g i f else L.g i (swi f)⟩
def dot (F : At → At → ℝ) (L M : Ls) := ∑ i∈range L.n, ∑ j∈range M.n, F (L.a i) (M.a j)
def dt (F : At → At → ℝ) (L : Ls) := tri L.n fun i j => F (L.a i) (L.a j)
variable {L M : Ls} {f g : Kr}
lemma ok.is (h : L.ok) : L.Is L.K := ⟨h,rfl⟩
lemma Is.to (h : L.Is f) (e : f=g) : L.Is g := e ▸ h
lemma Is.sm (h : L.Is f) : f∈Sm := h.2 ▸ sum_mem fun i k => (h.1 i (mem_range.1 k)).sm
lemma mkI {F : ℕ → Kr} (h : ∀ i<L.n, (L.a i).Is (F i)) : L.Is (∑ i∈range L.n, F i) := ⟨fun i k => (h i k).1,sc fun i k => (h i k).2⟩
lemma gridI {n m F} {G : ℕ → ℕ → Kr} (h : ∀ i<n, ∀ j< m, (toA (F i j)).Is (G i j)) : (grid n m F).Is (∑ i∈range n, ∑ j∈range m, G i j) :=
  (mkI (L:=grid n m F) fun _ k => h _ (dm k).1 _ (dm k).2).to (sg n m G)
lemma Is.cat (h : L.Is f) (k : M.Is g) : (L.cat M).Is (f+g) := by
  have e (i) : (L.cat M).a i=if i<L.n then L.a i else M.a (i-L.n) := tite ..
  refine ⟨fun i (p : i<L.n+M.n) => ?_,(sum_range_add _ _ _).trans ?_⟩
  --> i : ℕ;  p : i < L.n + M.n  ⊢ ((L.cat M).a i).ok
  · rw [e]; split_ifs with q; /-> q : i < L.n  ⊢ (L.a i).ok -/ exacts [h.1 _ q,k.1 _ (by omega)]
  --> ⊢ ∑ x ∈ range L.n, ((L.cat M).a x).K + ∑ x ∈ range M.n, ((L.cat M).a (L.n + x)).K = f + g
  · rw [← h.2,← k.2]; /-> ⊢ ∑ x ∈ range L.n, ((L.cat M).a x).K + ∑ x ∈ range M.n, ((L.cat M).a (L.n + x)).K = L.K + M.K -/ congr 1 <;> exact sc fun i p => by simp [e,p]
lemma Is.sca (h : L.Is f) (x) : (L.sca x).Is (x•f) := (mkI (L:=L.sca x) fun i k => At.Is.scl ⟨h.1 i k,rfl⟩ x).to (by rw [← smul_sum,← h.2]; /-> ⊢ x • ∑ x ∈ range (L.sca x).n, (toA (L.g x)).K = x • L.K -/ rfl)
lemma Is.sw (h : L.Is f) : L.sw.Is (st f) := (mkI (L:=L.sw) fun i k => ⟨(h.1 i k).sw,(h.1 i k).Ksw⟩).to (by rw [← map_sum,← h.2]; /-> ⊢ st (∑ x ∈ range L.sw.n, (L.a x).K) = st L.K -/ rfl)
lemma Is.dbl (h : L.Is f) : L.dbl.Is (sy f) := (h.cat h.sw).sca _
lemma cpI {g h : At} (a : g.ok) (b : h.ok) : (toA (g.cp h).fr).Is (ml g.K (st h.K)) := ⟨a.cp b,At.cpK a b⟩
lemma Is.cp (h : L.Is f) (k : M.Is g) : (L.cp M).Is (ml f (st g)) := (gridI fun i a j b => cpI (h.1 i a) (k.1 j b)).to (by
  --> ⊢ ∑ i ∈ range L.n, ∑ j ∈ range M.n, (ml (L.a i).K) (st (M.a j).K) = (ml f) (st g)
  rw [← h.2,← k.2,K,K,LinearMap.map_sum₂]; /-> ⊢ … = ∑ i ∈ range L.n, (ml (L.a i).K) (st (∑ i ∈ range M.n, (M.a i).K)) -/ simp only [map_sum])
lemma Is.sq (h : L.Is f) : ∃ g, L.sq.Is g ∧ sy g=ml f (st f) := by
  refine ⟨_,gridI fun i a j b => (cpI (h.1 i a) (h.1 j b)).scl _,?_⟩
  --> ⊢ sy (∑ i ∈ range L.n, ∑ j ∈ range L.n, ↑(if j < i then 2 else if i = j then 1 else 0) • (ml (L.a i).K) (st (L.a j).K)) = (ml f) (st f)
  rw [← h.2,K,LinearMap.map_sum₂,syd]; simp only [map_sum,map_smul,stml,stst]
  --> ⊢ (1 / 2) • (∑ i ∈ range L.n, … + ∑ x ∈ range L.n, ∑ x_1 ∈ range L.n, ↑(if x_1 < x then 2 else if x = x_1 then 1 else 0) • (ml (L.a x_1).K) (st (L.a x).K)) = ∑ x ∈ range L.n, ∑ x_1 ∈ range L.n, (ml (L.a x).K) (st (L.a x_1).K)
  nth_rw 2 [sum_comm]; simp only [← sum_add_distrib,smul_sum]
  --> ⊢ ∑ x ∈ range L.n, ∑ x_1 ∈ range L.n, (1 / 2) • (… • (ml (L.a x).K) (st (L.a x_1).K) + ↑(if x < x_1 then 2 else if x_1 = x then 1 else 0) • (ml (L.a x).K) (st (L.a x_1).K)) = …
  refine sc fun i _ => sc fun j _ => ?_
  --> i : ℕ;  x✝¹ : i < L.n;  j : ℕ;  x✝ : j < L.n
  --> ⊢ (1 / 2) • (↑(if j < i then 2 else if i = j then 1 else 0) • (ml (L.a i).K) (st (L.a j).K) + ↑(if i < j then 2 else if j = i then 1 else 0) • (ml (L.a i).K) (st (L.a j).K)) = (ml (L.a i).K) (st (L.a j).K)
  split_ifs <;> first | omega | module
lemma Is.fo (h : L.Is f) : L.fo.ok ∧ sy L.fo.K=sy f := by
  have e (i) : L.fo.a i=if _ then L.a i else (L.a i).sw := tite ..
  --> e : ∀ (i : ℕ), L.fo.a i = if L.g i 0 < 1.0000001 * L.g i 1 then L.a i else (L.a i).sw
  refine ⟨fun i k => ?_,?_⟩
  --> i : ℕ;  k : i < L.fo.n  ⊢ (L.fo.a i).ok
  · rw [e]; split_ifs; /-> h✝ : L.g i 0 < 1.0000001 * L.g i 1  ⊢ (L.a i).ok -/ exacts [h.1 i k,(h.1 i k).sw]
  --> ⊢ sy L.fo.K = sy f
  · simp only [← h.2,K,map_sum]; refine sc fun i k => ?_
    --> i : ℕ;  k : i < L.fo.n  ⊢ sy (L.fo.a i).K = sy (L.a i).K
    rw [e]; /-> ⊢ sy (if L.g i 0 < 1.0000001 * L.g i 1 then L.a i else (L.a i).sw).K = sy (L.a i).K -/ split_ifs <;> simp [(h.1 i k).Ksw]
lemma Is.dot (h : L.Is f) (k : M.Is g) {F B} (r : Rep F B) : dot F L M=B f g := by
  rw [← h.2,← k.2,K,K,LinearMap.map_sum₂]; simp only [map_sum]; /-> ⊢ Ls.dot F L M = ∑ x ∈ range L.n, ∑ x_1 ∈ range M.n, (B (L.a x).K) (M.a x_1).K -/ exact sc fun i a => sc fun j b => r _ _ (h.1 i a) (k.1 j b)
lemma Is.dt (h : L.Is f) {F B} (r : Rep F B) (s : ∀ f∈Sm, ∀ g∈Sm, B f g=B g f) : dt F L=B f f := by
  rw [← h.2,K,LinearMap.map_sum₂]; simp only [map_sum]; /-> ⊢ Ls.dt F L = ∑ x ∈ range L.n, ∑ x_1 ∈ range L.n, (B (L.a x).K) (L.a x_1).K -/ exact trie (fun i a j b => r _ _ (h.1 i a) (h.1 j b)) fun i a j b => s _ (h.1 i a).sm _ (h.1 j b).sm
lemma Is.ip (h : L.Is f) (k : M.Is g) : ⟪sy f,sy g⟫=Ls.dot (fY fS) L M := by rw [h.dot k rS.y,syi _ (stsy _)]; /-> ⊢ ⟪f, sy g⟫ = (((innerₗ Kr).compl₂ sy) f) g -/ rfl
lemma Is.iq (h : L.Is f) (k : M.Is g) (E) : hq E (sy f) (sy g)=Ls.dot (fY (fH E)) L M := by rw [h.dot k (rH E).y,hqsy _ h.sm (syS k.sm) (stsy _)]; /-> ⊢ ((hq E) f) (sy g) = ((LinearMap.compl₂ (hq E) sy) f) g -/ rfl
lemma Is.np (h : L.Is f) : ‖sy f‖^2=Ls.dt (fY fS) L := by
  rw [h.dt rS.y fun f _ g _ => by show ⟪f,sy g⟫=⟪g,sy f⟫; rw [← syi f (stsy _),← syi g (stsy _),real_inner_comm],← real_inner_self_eq_norm_sq,syi _ (stsy _)]; /-> ⊢ ⟪f, sy f⟫ = (((innerₗ Kr).compl₂ sy) f) f -/ rfl
lemma Is.nq (h : L.Is f) (E) : hq E (sy f) (sy f)=Ls.dt (fY (fH E)) L := by
  rw [h.dt (rH E).y fun f a g b => by show hq E f (sy g)=hq E g (sy f); rw [← hqsy E a (syS b) (stsy _),← hqsy E b (syS a) (stsy _),hqs E (syS a) (syS b)],hqsy _ h.sm (syS h.sm) (stsy _)]; /-> ⊢ ((hq E) f) (sy f) = ((LinearMap.compl₂ (hq E) sy) f) f -/ rfl
end Ls
def gV (s z : ℝ) : Vc := ds (gv s (z•ev 2))
lemma gVe {s} (h : 0<s) (z) : ⇑(gV s z)=gv s (z•ev 2) := (gvd h _).e
structure Os where (n : ℕ) (s z w : ℕ → ℝ)
namespace Os
def ok (u : Os) := ∀ i<u.n, 0<u.s i
def V (u : Os) := ∑ i∈range u.n, u.w i•gV (u.s i) (u.z i)
def dot (u v : Os) := ∑ i∈range u.n, ∑ j∈range v.n, u.w i*v.w j*gs (π*(u.s i+v.s j)) ((u.z i-v.z j)^2/(u.s i+v.s j))
def ten (u v : Os) := Ls.grid u.n v.n fun i j => At.fr ⟨u.s i,v.s j,0,u.z i,v.z j,u.w i*v.w j⟩
def sca (u : Os) (x : ℝ) : Os := {u with w:=fun i => x*u.w i}
lemma scaV (u : Os) (x) : (u.sca x).V=x•u.V := by simp [V,sca,smul_sum,smul_smul]
variable {u v : Os}
lemma ip (a : u.ok) (b : v.ok) : ⟪u.V,v.V⟫=u.dot v := by
  rw [V,V,sum_inner]; refine sc fun i p => ?_; rw [inner_sum]; refine sc fun j q => ?_
  --> i : ℕ;  p : i < u.n;  j : ℕ;  q : j < v.n
  --> ⊢ ⟪u.w i • gV (u.s i) (u.z i), v.w j • gV (v.s j) (v.z j)⟫ = u.w i * v.w j * gs (π * (u.s i + v.s j)) ((u.z i - v.z j) ^ 2 / (u.s i + v.s j))
  rw [real_inner_smul_left,real_inner_smul_right,ipd,gVe (a i p),gVe (b j q),gvc (a i p) (b j q),gvs]; /-> ⊢ u.w i * (v.w j * gv (u.s i + v.s j) (v.z j • ev 2) (u.z i • ev 2)) = … -/ simp [gv,n3,ev,mul_assoc]
lemma tenI (a : u.ok) (b : v.ok) : (u.ten v).Is (tn u.V v.V) := by
  rw [V,V,LinearMap.map_sum₂]; simp only [map_sum]; refine Ls.gridI fun i p j q => ?_
  --> i : ℕ;  p : i < u.n;  j : ℕ;  q : j < v.n
  --> ⊢ (toA { A := u.s i, B := v.s j, c := 0, p := u.z i, q := v.z j, w := u.w i * v.w j }.fr).Is ((tn (u.w i • gV (u.s i) (u.z i))) (v.w j • gV (v.s j) (v.z j)))
  have a := a i p; have b := b j q
  --> a : 0 < u.s i;  b : 0 < v.s j
  have o : At.ok ⟨u.s i,v.s j,0,u.z i,v.z j,u.w i*v.w j⟩ := ⟨a,by simp [At.D,a,b]⟩
  refine ⟨o,?_⟩; ext ⟨x,y⟩; rw [tf,o.e,o.fac]; simp [gVe,a,b,At.D,a.ne']; /-> x y : Space  ⊢ u.w i * v.w j * (gv (u.s i) (u.z i • ev 2) x * gv (v.s j) (v.z j • ev 2) y) = v.w j * (u.w i * (gv (u.s i) (u.z i • ev 2) x * gv (v.s j) (v.z j • ev 2) y)) -/ ring
lemma ne (a : u.ok) (x) : u.V x=∑ i∈range u.n, u.w i*gv (u.s i) (u.z i•ev 2) x := by rw [V,asum]; /-> ⊢ ∑ i ∈ range u.n, (u.w i • gV (u.s i) (u.z i)) x = ∑ i ∈ range u.n, u.w i * gv (u.s i) (u.z i • ev 2) x -/ exact sc fun i p => by simp [gVe (a i p)]
end Os
lemma spi {t : ℝ} (h : 0 ≤ t) (f g) : Integrable fun k => exp (-t*xx k)*sp f g k :=
  (spl f g).1.bdd_mul (c:=1) (Measurable.aestronglyMeasurable (by fun_prop)) (.of_forall fun k => by simpa using mul_nonneg h (xx0 k))
def Bt (t : ℝ) : Bl := .mk₂ ℝ (fun f g => ∫ k, exp (-|t| *xx k)*sp f g k)
  (fun a b c => by rw [← integral_add (spi (abs_nonneg t) _ _) (spi (abs_nonneg t) _ _)]; /-> ⊢ ∫ (k : X), rexp (-|t| * xx k) * sp (a + b) c k = ∫ (a_1 : X), rexp (-|t| * xx a_1) * sp a c a_1 + rexp (-|t| * xx a_1) * sp b c a_1 -/ simp only [sp,map_add,inner_add_left,mul_add])
  (fun a b c => by simp only [sp,map_smul,real_inner_smul_left,mul_left_comm _ a,integral_const_mul,smul_eq_mul])
  (fun a b c => by rw [← integral_add (spi (abs_nonneg t) _ _) (spi (abs_nonneg t) _ _)]; /-> ⊢ ∫ (k : X), rexp (-|t| * xx k) * sp a (b + c) k = ∫ (a_1 : X), rexp (-|t| * xx a_1) * sp a b a_1 + rexp (-|t| * xx a_1) * sp a c a_1 -/ simp only [sp,map_add,inner_add_right,mul_add])
  (fun a b c => by simp only [sp,map_smul,real_inner_smul_right,mul_left_comm _ a,integral_const_mul,smul_eq_mul])
lemma Btd (t f g) : Bt t f g=∫ k, exp (-|t| *xx k)*sp f g k := rfl
lemma Bts (t f g) : Bt t f g=Bt t g f := by simp only [Btd,sp,real_inner_comm]
lemma Bt0 (t f) : 0 ≤ Bt t f f := integral_nonneg fun _ => mul_nonneg (exp_pos _).le (sp0 _ _)
lemma Btst (t f g) : Bt t (st f) g=Bt t f (st g) := by
  have e (k f) : FT k (st f)=FT (k.2,k.1) f := by
    rw [FTd,FTd,Measure.volume_eq_prod,← integral_prod_swap]; /-> ⊢ ∫ (z : Space × Space), ee (⟪z.swap.1, k.1⟫ + ⟪z.swap.2, k.2⟫) * ↑((st f) z.swap) ∂volume.prod volume = ∫ (x : X), ee (⟪x.1, (k.2, k.1).1⟫ + ⟪x.2, (k.2, k.1).2⟫) * ↑(f x) ∂volume.prod volume -/ simp [add_comm]
  rw [Btd,Btd,← isw]; /-> ⊢ ∫ (x : X), rexp (-|t| * xx (x.2, x.1)) * sp (st f) g (x.2, x.1) = ∫ (k : X), rexp (-|t| * xx k) * sp f (st g) k -/ simp only [sp,e,xx,add_comm]
def kf (A B c p q : ℝ) := let D := 1/(A*B-c*c); exp ((p*((c+c)*q-B*p)-A*q*q)*D)*D*√D
def kt (t : ℝ) (g h : At) := kf (g.A+t+h.A) (g.B+t+h.B) (g.c+h.c) (g.p-h.p) (g.q-h.q)
lemma ktE {g h : At} (a : g.ok) (b : h.ok) {t} (k : 0 ≤ t) : Bt t g.K h.K=gs (π*π) 0*kt t g h*g.w*h.w := by
  have e (A B c p q) : kf A B c p q=gs (A*B-c*c) (-((p*((c+c)*q-B*p)-A*q*q)/(A*B-c*c))) := by simp only [kf,gs,neg_neg,div_eq_mul_inv,one_mul,sqrt_inv,mul_inv,mul_assoc]
  rw [Btd,abs_of_nonneg k,spA a b k,kt,e,gsm (by positivity),mul_assoc _ g.w,mul_comm]; simp only [At.z,At.ht,At.ad,At.Q1,At.D]; congr 2 <;> ring
def ke (y : ℕ) (t : ℝ) (g h : At) := h.w*if y=0 then kt t g h else kt t g h+kt t g h.sw
def gram (y : ℕ) (t : ℝ) (L : Ls) := gs (π*π) 0/(if y=0 then 1 else 2:ℕ)*∑ i∈range L.n, (L.a i).w*(2*∑ j∈range i, ke y t (L.a i) (L.a j)+ke y t (L.a i) (L.a i))
lemma gramE (y) {t} (k : 0 ≤ t) {L : Ls} {f} (h : L.Is f) : Bt t (sy f) (sy f) ≤ gram y t L := by
  have e : gram y t L=L.dt fun g h => gs (π*π) 0/(if y=0 then 1 else 2:ℕ)*(g.w*ke y t g h) := by
    rw [gram,mul_sum]; refine sc fun i _ => ?_; simp only [← mul_sum]; /-> i : ℕ;  x✝ : i < L.n  ⊢ … * ((L.a i).w * (2 * ∑ j ∈ range i, ke y t (L.a i) (L.a j) + ke y t (L.a i) (L.a i))) = 2 * (gs (π * π) 0 / ↑(if y = 0 then 1 else 2) * ((L.a i).w * ∑ j ∈ range i, ke y t (L.a i) (L.a j))) + gs (π * π) 0 / ↑(if y = 0 then 1 else 2) * ((L.a i).w * ke y t (L.a i) (L.a i)) -/ ring
  rw [e]; by_cases z : y=0
  --> z : y = 0
  --> ⊢ ((Bt t) (sy f)) (sy f) ≤ Ls.dt (fun g h => gs (π * π) 0 / ↑(if y = 0 then 1 else 2) * (g.w * ke y t g h)) L
  · rw [h.dt (B:=Bt t) (fun g h a b => by simp [ke,z,ktE a b k]; ring) fun _ _ _ _ => Bts ..]
    --> ⊢ ((Bt t) (sy f)) (sy f) ≤ ((Bt t) f) f
    have := Bt0 t (f-st f); simp [syd,Btst] at this ⊢; /-> this : ((Bt t) f) (st f) ≤ ((Bt t) f) f - ((Bt t) f) (st f) + ((Bt t) f) f  ⊢ 2⁻¹ * (2⁻¹ * ((Bt t) f) f + 2⁻¹ * ((Bt t) f) (st f)) + 2⁻¹ * (2⁻¹ * ((Bt t) f) (st f) + 2⁻¹ * ((Bt t) f) f) ≤ ((Bt t) f) f -/ linarith
  --> z : ¬y = 0
  --> ⊢ ((Bt t) (sy f)) (sy f) ≤ Ls.dt (fun g h => gs (π * π) 0 / ↑(if y = 0 then 1 else 2) * (g.w * ke y t g h)) L
  · rw [h.dt (B:=(Bt t).compl₂ sy) (fun g h a b => by simp [ke,z,syd,← b.Ksw,ktE a b k,ktE a b.sw k,show h.sw.w=h.w from rfl]; ring) fun f _ g _ => by simp [syd,Bts t g,Btst]]
    --> ⊢ ((Bt t) (sy f)) (sy f) ≤ ((LinearMap.compl₂ (Bt t) sy) f) f
    simp [syd,Btst]; /-> ⊢ 2⁻¹ * (2⁻¹ * ((Bt t) f) f + 2⁻¹ * ((Bt t) f) (st f)) + 2⁻¹ * (2⁻¹ * ((Bt t) f) (st f) + 2⁻¹ * ((Bt t) f) f) ≤ 2⁻¹ * ((Bt t) f) f + 2⁻¹ * ((Bt t) f) (st f) -/ linarith
structure Mt where (n : ℕ) (t w : ℕ → ℝ)
lemma gridx (x : ℕ → ℝ) (n) {y} (h : x 0 ≤ y) : x n ≤ y ∨ ∃ i<n, x i ≤ y ∧ y ≤ x (i+1) := by
  induction n with
  | zero => exact .inl h
  | succ n ih =>
    rcases ih with k|⟨i,a,b⟩
    · exact (le_total _ _).imp_right fun p => ⟨n,by omega,k,p⟩
    · exact .inr ⟨i,by omega,b⟩
def xg (i : ℕ) : ℝ := (1.0001^i-1)/1000000
def ng : ℕ := 520000
lemma xg0 (i) : 0 ≤ xg i := div_nonneg (sub_nonneg.2 (one_le_pow₀ (by norm_num))) (by norm_num)
lemma gx {y : ℝ} (h : 0 ≤ y) : xg ng ≤ y ∨ ∃ i<ng, xg i ≤ y ∧ y ≤ xg (i+1) := gridx xg ng (by simpa [xg])
def kn (e : Kr) := √(kin e e+‖e‖^2)
lemma kn0 (e) : 0 ≤ kn e := sqrt_nonneg _
lemma kn1 (e) : ‖e‖ ≤ kn e := le_sqrt_of_sq_le (by linarith [kin0 e])
namespace Mt
def ok (M : Mt) := ∀ k<M.n, 0 ≤ M.t k ∧ 0 ≤ M.w k
def f (M : Mt) (x : ℝ) := ∑ k∈range M.n, M.w k*exp (-M.t k*x)
def B (M : Mt) : Bl := ∑ k∈range M.n, M.w k•Bt (M.t k)
def N (M : Mt) (f : Kr) := √(M.B f f)
def maj (M : Mt) := 0<M.n ∧ M.t 0=0 ∧ 1 ≤ M.w 0*(2*xg ng+1) ∧ ∀ i<ng, 1 ≤ M.f (xg (i+1))*(2*xg i+1)
variable {M : Mt}
lemma Bd (f g) : M.B f g=∑ k∈range M.n, M.w k*Bt (M.t k) f g := by simp [B]
lemma ok.p (h : M.ok) (f) : 0 ≤ M.B f f := by rw [Bd]; /-> ⊢ 0 ≤ ∑ k ∈ range M.n, M.w k * ((Bt (M.t k)) f) f -/ exact sum_nonneg fun k a => mul_nonneg (h k (mem_range.1 a)).2 (Bt0 _ _)
lemma ok.f0 (h : M.ok) (x) : 0 ≤ M.f x := sum_nonneg fun k a => mul_nonneg (h k (mem_range.1 a)).2 (exp_pos _).le
lemma ok.an (h : M.ok) {x y} (l : x ≤ y) : M.f y ≤ M.f x := sum_le_sum fun k a => by
  --> ⊢ M.w k * rexp (-M.t k * y) ≤ M.w k * rexp (-M.t k * x)
  obtain ⟨a,b⟩ := h k (mem_range.1 a); simp only [neg_mul]; /-> a : 0 ≤ M.t k;  b : 0 ≤ M.w k  ⊢ M.w k * rexp (-(M.t k * y)) ≤ M.w k * rexp (-(M.t k * x)) -/ gcongr
lemma ok.sum (h : M.ok) (n) (f : ℕ → Kr) : M.N (∑ i∈range n, f i) ≤ ∑ i∈range n, M.N (f i) := by
  refine le_sum_of_subadditive M.N (by simp [N]) (fun f g => ?_) _ _
  --> f g : Kr  ⊢ M.N (f + g) ≤ M.N f + M.N g
  have s : M.B g f=M.B f g := by simp only [Bd,Bts _ g]
  have := le_of_abs_le (cs0 (a:=M.B f g) (c:=M.B g g) (h.p f) fun t => by have := h.p (t•f-g); simp [s] at this; /-> t : ℝ;  this : t * (M.B f) g ≤ t * (t * (M.B f) f - (M.B f) g) + (M.B g) g  ⊢ 2 * t * (M.B f) g ≤ t ^ 2 * (M.B f) f + (M.B g) g -/ linarith)
  --> this : (M.B f) g ≤ √((M.B f) f) * √((M.B g) g)
  unfold N; rw [sqrt_le_left (by positivity),add_sq,sq_sqrt (h.p _),sq_sqrt (h.p _)]; simp [s]; /-> ⊢ (M.B f) f + (M.B f) g + ((M.B f) g + (M.B g) g) ≤ (M.B f) f + 2 * √((M.B f) f) * √((M.B g) g) + (M.B g) g -/ linarith
lemma ok.du (h : M.ok) (m : M.maj) (f) {e} (s : e∈Sm) : |⟪f,e⟫| ≤ M.N f*kn e := by
  have i (k) (a : k∈range M.n) := (spi (h k (mem_range.1 a)).1 f f).const_mul (M.w k)
  --> i : ∀ k ∈ range M.n, Integrable (fun x => M.w k * (rexp (-M.t k * xx x) * sp f f x)) volume
  have := dual (f:=f) s (B:=fun k => M.f (xx k)) (by simpa only [Mt.f,sum_mul,mul_assoc] using integrable_finsetSum _ i) fun k => by
    --> k : X  ⊢ 1 ≤ M.f (xx k) * (2 * xx k + 1)
    rcases gx (xx0 k) with a|⟨i,a,b,c⟩
    --> a : xg ng ≤ xx k
    · refine m.2.2.1.trans (mul_le_mul ?_ (by linarith) (by linarith [xg0 ng]) (h.f0 _))
      --> ⊢ M.w 0 ≤ M.f (xx k)
      exact le_trans (by simp [m.2.1]) (single_le_sum (fun k a => mul_nonneg (h k (mem_range.1 a)).2 (exp_pos _).le) (mem_range.2 m.1))
    --> i : ℕ;  a : i < ng;  b : xg i ≤ xx k;  c : xx k ≤ xg (i + 1)
    · exact (m.2.2.2 i a).trans (mul_le_mul (h.an c) (by linarith) (by linarith [xg0 i]) (h.f0 _))
  --> this : |⟪f, e⟫| ≤ √(∫ (k : X), M.f (xx k) * sp f f k) * √((kin e) e + ‖e‖ ^ 2)
  refine this.trans (le_of_eq ?_); unfold N kn; congr 2
  --> ⊢ ∫ (k : X), M.f (xx k) * sp f f k = (M.B f) f
  simp only [Mt.f,sum_mul,mul_assoc]; rw [integral_finsetSum _ i,Bd]
  --> ⊢ ∑ i ∈ range M.n, ∫ (a : X), M.w i * (rexp (-M.t i * xx a) * sp f f a) = ∑ k ∈ range M.n, M.w k * ((Bt (M.t k)) f) f
  exact sc fun k a => by rw [integral_const_mul,Btd,abs_of_nonneg (h k a).1]
end Mt
structure Tr where (n gn y len : ℕ → ℕ) (id src inv gb sp : ℕ → ℕ → ℕ) (k : ℕ → ℕ → ℝ) (mt : ℕ → Mt)
namespace Tr
variable (T : Tr) (L : Ls)
def F (s : ℕ) := ∑ i∈range (T.n s), T.k s i•((L.a (T.id s i)).ww 1).K
def so (p s : ℕ) := (∀ i<T.n s, T.src s i<T.n p ∧ T.inv s (T.src s i)=i ∧ T.id s i=T.id p (T.src s i) ∧ T.id s i<L.n) ∧
  (∀ i<T.n p, T.k p i=0 ∨ T.inv s i<T.n s ∧ T.src s (T.inv s i)=i) ∧ T.gb s 0=0 ∧ T.gb s (T.gn s)=T.n s ∧ ∀ g<T.gn s, T.gb s g ≤ T.gb s (g+1) ∧ T.gb s (g+1) ≤ T.n s
def gl (p s g : ℕ) : Ls := ⟨T.gb s (g+1)-T.gb s g,fun i f => if f=5 then T.k p (T.src s (T.gb s g+i))-T.k s (T.gb s g+i) else L.g (T.id s (T.gb s g+i)) f⟩
def se (c p s : ℕ) := ∑ g∈range (T.gn s), √(∑ k∈range (T.mt c).n, (T.mt c).w k*gram (T.y s) ((T.mt c).t k) (T.gl L p s g))
def co (c : ℕ) := (T.mt c).ok ∧ ∀ j<T.len c, T.so L (T.sp c j) (T.sp c (j+1))
def ce (c : ℕ) := ∑ j∈range (T.len c), T.se L c (T.sp c j) (T.sp c (j+1))
def la (c : ℕ) := T.sp c (T.len c)
variable {T L}
lemma step (o : L.ok) {c p s} (m : (T.mt c).ok) (h : T.so L p s) : (T.mt c).N (sy (T.F L p-T.F L s)) ≤ T.se L c p s := by
  obtain ⟨a,b,z,e,l⟩ := h
  --> a : ∀ i < T.n s, T.src s i < T.n p ∧ T.inv s (T.src s i) = i ∧ T.id s i = T.id p (T.src s i) ∧ T.id s i < L.n
  --> b : ∀ i < T.n p, T.k p i = 0 ∨ T.inv s i < T.n s ∧ T.src s (T.inv s i) = i;  z : T.gb s 0 = 0
  --> e : T.gb s (T.gn s) = T.n s;  l : ∀ g < T.gn s, T.gb s g ≤ T.gb s (g + 1) ∧ T.gb s (g + 1) ≤ T.n s
  let G i := (T.k p (T.src s i)-T.k s i)•((L.a (T.id s i)).ww 1).K
  have : T.F L p-T.F L s=∑ i∈range (T.n s), G i := by
    simp only [G,sub_smul,sum_sub_distrib,F]; congr 1; symm
    --> ⊢ ∑ x ∈ range (T.n s), T.k p (T.src s x) • ((L.a (T.id s x)).ww 1).K = ∑ i ∈ range (T.n p), T.k p i • ((L.a (T.id p i)).ww 1).K
    refine sum_of_injOn (T.src s) (fun i p j q e => ?_) (fun i p => by simpa using (a i (by simpa using p)).1) (fun i p q => ?_) fun i p => by rw [(a i (mem_range.1 p)).2.2.1]
    --> a : ∀ i < T.n s, T.src s i < T.n p✝ ∧ T.inv s (T.src s i) = i ∧ T.id s i = T.id p✝ (T.src s i) ∧ T.id s i < L.n
    --> b : ∀ i < T.n p✝, T.k p✝ i = 0 ∨ T.inv s i < T.n s ∧ T.src s (T.inv s i) = i;  i : ℕ
    --> p : i ∈ ↑(range (T.n s));  j : ℕ;  q : j ∈ ↑(range (T.n s));  e : T.src s i = T.src s j  ⊢ i = j
    · rw [← (a i (by simpa using p)).2.1,e,(a j (by simpa using q)).2.1]
    --> a : ∀ i < T.n s, T.src s i < T.n p✝ ∧ T.inv s (T.src s i) = i ∧ T.id s i = T.id p✝ (T.src s i) ∧ T.id s i < L.n
    --> b : ∀ i < T.n p✝, T.k p✝ i = 0 ∨ T.inv s i < T.n s ∧ T.src s (T.inv s i) = i;  i : ℕ
    --> p : i ∈ range (T.n p✝);  q : i ∉ T.src s '' ↑(range (T.n s))
    --> ⊢ T.k p✝ i • ((L.a (T.id p✝ i)).ww 1).K = 0
    · rcases b i (mem_range.1 p) with h|h; simp [h]; /-> h : T.inv s i < T.n s ∧ T.src s (T.inv s i) = i -/ exact (q ⟨_,by simpa using h.1,h.2⟩).elim
  have t := sum_range_sub (fun g => ∑ i∈range (T.gb s g), G i) (T.gn s)
  --> t : ∑ i ∈ range (T.gn s), (∑ i ∈ range (T.gb s (i + 1)), G i - ∑ i ∈ range (T.gb s i), G i) = ∑ i ∈ range (T.gb s (T.gn s)), G i - ∑ i ∈ range (T.gb s 0), G i
  rw [z,e,sum_range_zero,sub_zero] at t
  --> t : … = ∑ i ∈ range (T.n s), G i
  rw [this,← t,map_sum]; refine (m.sum _ _).trans (sum_le_sum fun g q => sqrt_le_sqrt ?_)
  --> g : ℕ;  q : g ∈ range (T.gn s)
  --> ⊢ ((T.mt c).B (sy (∑ i ∈ range (T.gb s (g + 1)), G i - ∑ i ∈ range (T.gb s g), G i))) (sy (∑ i ∈ range (T.gb s (g + 1)), G i - ∑ i ∈ range (T.gb s g), G i)) ≤ ∑ k ∈ range (T.mt c).n, (T.mt c).w k * gram (T.y s) ((T.mt c).t k) (T.gl L p s g)
  have l := l g (mem_range.1 q)
  --> l : T.gb s g ≤ T.gb s (g + 1) ∧ T.gb s (g + 1) ≤ T.n s
  rw [Mt.Bd,← sum_Ico_eq_sub _ l.1,sum_Ico_eq_sum_range]
  --> ⊢ ∑ k ∈ range (T.mt c).n, (T.mt c).w k * ((Bt ((T.mt c).t k)) (sy (∑ k ∈ range (T.gb s (g + 1) - T.gb s g), G (T.gb s g + k)))) (sy (∑ k ∈ range (T.gb s (g + 1) - T.gb s g), G (T.gb s g + k))) ≤ …
  refine sum_le_sum fun k r => mul_le_mul_of_nonneg_left (gramE _ (m k (mem_range.1 r)).1 (Ls.mkI (L:=T.gl L p s g) fun i (h : i<_-_) => ?_)) (m k (mem_range.1 r)).2
  --> k : ℕ;  r : k ∈ range (T.mt c).n;  i : ℕ;  h : i < T.gb s (g + 1) - T.gb s g
  --> ⊢ ((T.gl L p s g).a i).Is (G (T.gb s g + i))
  have := o _ (a (T.gb s g+i) (by omega)).2.2.2
  --> this : (L.a (T.id s (T.gb s g + i))).ok
  exact ⟨this,this.K1 _⟩
lemma chain (o : L.ok) {c} (h : T.co L c) : (T.mt c).N (sy (T.F L (T.sp c 0)-T.F L (T.la c))) ≤ T.ce L c := by
  rw [la,← sum_range_sub' fun j => T.F L (T.sp c j),map_sum]
  --> ⊢ (T.mt c).N (∑ x ∈ range (T.len c), sy (T.F L (T.sp c x) - T.F L (T.sp c (x + 1)))) ≤ T.ce L c
  exact (h.1.sum _ _).trans (sum_le_sum fun j a => step o h.1 (h.2 j (mem_range.1 a)))
def Root (T : Tr) (L : Ls) (r : ℕ) := T.n r=L.n ∧ (∀ i, T.id r i=i) ∧ ∀ i, T.k r i=L.g i 5
lemma Root.e {r} (h : T.Root L r) (o : L.ok) : T.F L r=L.K := by
  rw [F,h.1]; /-> ⊢ ∑ i ∈ range L.n, T.k r i • ((L.a (T.id r i)).ww 1).K = L.K -/ exact sc fun i a => by rw [h.2.1,h.2.2,← (o i a).K1]; /-> i : ℕ;  a : i < L.n  ⊢ ((L.a i).ww (L.g i 5)).K = (L.a i).K -/ rfl
def fin (T : Tr) (L : Ls) (c s : ℕ) (t : ℝ) := T.co L c ∧ T.sp c 0=s ∧ T.n (T.la c)=0 ∧ (T.mt c).n=1 ∧ (T.mt c).t 0=t ∧ (T.mt c).w 0=1
lemma fin.b {c s t} (h : T.fin L c s t) (o : L.ok) : √(Bt t (sy (T.F L s)) (sy (T.F L s))) ≤ T.ce L c := by
  obtain ⟨a,b,d,e,f,g⟩ := h
  --> a : T.co L c;  b : T.sp c 0 = s;  d : T.n (T.la c) = 0;  e : (T.mt c).n = 1;  f : (T.mt c).t 0 = t
  --> g : (T.mt c).w 0 = 1
  have z : T.F L (T.la c)=0 := by simp [F,d]
  simpa [z,Mt.N,Mt.Bd,b,e,f,g] using chain o a
lemma l2 {f r} (i : L.Is f) (R : T.Root L.fo r) (h : T.fin L.fo r r 0) : ‖sy f‖ ≤ T.ce L.fo r := by
  simpa [R.e i.fo.1,i.fo.2,Btd,(spl _ _).2] using h.b i.fo.1
def ho (T : Tr) (L : Ls) (r m : ℕ) := T.co L r ∧ T.sp r 0=r ∧ (T.mt r).maj ∧ (T.mt m).ok ∧ (T.mt m).maj ∧ ∀ k<(T.mt m).n, T.fin L (m+1+k) (T.la r) ((T.mt m).t k)
def he (T : Tr) (L : Ls) (r m : ℕ) := T.ce L r+√(∑ k∈range (T.mt m).n, (T.mt m).w k*T.ce L (m+1+k)^2)
lemma h1 {f r m} (i : L.Is f) (R : T.Root L.fo r) (h : T.ho L.fo r m) {e} (s : e∈Sm) (y : st e=e) : |⟪f,e⟫| ≤ T.he L.fo r m*kn e := by
  obtain ⟨a,b,c,d,g,k⟩ := h
  --> a : T.co L.fo r;  b : T.sp r 0 = r;  c : (T.mt r).maj;  d : (T.mt m).ok;  g : (T.mt m).maj
  --> k : ∀ k < (T.mt m).n, T.fin L.fo (m + 1 + k) (T.la r) ((T.mt m).t k)
  have A := chain i.fo.1 a; rw [b,R.e i.fo.1,map_sub,i.fo.2] at A
  --> A : (T.mt r).N (sy f - sy (T.F L.fo (T.la r))) ≤ T.ce L.fo r
  have := kn0 e
  --> this : 0 ≤ kn e
  rw [← syi _ y,← sub_add_cancel (sy f) (sy (T.F L.fo (T.la r))),inner_add_left,he,add_mul]
  --> ⊢ |⟪sy f - sy (T.F L.fo (T.la r)), e⟫ + ⟪sy (T.F L.fo (T.la r)), e⟫| ≤ T.ce L.fo r * kn e + √(∑ k ∈ range (T.mt m).n, (T.mt m).w k * T.ce L.fo (m + 1 + k) ^ 2) * kn e
  refine (abs_add_le _ _).trans (add_le_add ((a.1.du c _ s).trans (by gcongr)) ((d.du g _ s).trans ?_))
  --> ⊢ (T.mt m).N (sy (T.F L.fo (T.la r))) * kn e ≤ …
  rw [Mt.N,Mt.Bd]; gcongr with j p
  --> j : ℕ;  p : j ∈ range (T.mt m).n  ⊢ 0 ≤ (T.mt m).w j
  exacts [(d j (mem_range.1 p)).2,(sqrt_le_iff.1 ((k j (mem_range.1 p)).b i.fo.1)).2]
end Tr
def pe (G : At) (c : Ch) (n : ℕ) (s x : ℕ → ℝ) := √(G.w-2*∑ k∈range n, x k*((G.mu c (s k)).w*m1N ((G.mu c (s k)).v c) ((G.mu c (s k)).d c))+tri n fun i j => x i*x j*(G.w*m2 (G.v c) (G.d c) (s i+s j)))
lemma peb {g : At} (o : g.ok) {c : Ch} (k : c.ok) {n s} (x) (h : ∀ i<n, 0 ≤ s i) {e} (m : e∈Sm) :
    |pot c g.K e-⟪∑ i∈range n, x i•(g.mu c (s i)).K,e⟫| ≤ √8*pe (g.pr g) c n s x*kn e := by
  have p := o.pr o
  --> p : (g.pr g).ok
  rw [pots o.sm m k,← potm m k,← map_sub]; refine (potb m k _).trans ?_
  --> ⊢ ‖g.K - (mr c) (∑ i ∈ range n, x i • (g.mu c (s i)).K)‖ * √(8 * (kin e) e) ≤ √8 * pe (g.pr g) c n s x * kn e
  rw [sqrt_mul (by norm_num),mul_left_comm,← mul_assoc]
  --> ⊢ √8 * ‖g.K - (mr c) (∑ i ∈ range n, x i • (g.mu c (s i)).K)‖ * √((kin e) e) ≤ √8 * pe (g.pr g) c n s x * kn e
  refine mul_le_mul (le_of_eq ?_) (sqrt_le_sqrt (by nlinarith)) (sqrt_nonneg _) (by unfold pe; /-> ⊢ 0 ≤ √8 * √((g.pr g).w - 2 * ∑ k ∈ range n, x k * (((g.pr g).mu c (s k)).w * m1N (((g.pr g).mu c (s k)).v c) (((g.pr g).mu c (s k)).d c)) + tri n fun i j => x i * x j * ((g.pr g).w * m2 ((g.pr g).v c) ((g.pr g).d c) (s i + s j))) -/ positivity)
  --> ⊢ √8 * ‖g.K - (mr c) (∑ i ∈ range n, x i • (g.mu c (s i)).K)‖ = √8 * pe (g.pr g) c n s x
  rw [← sqrt_sq (norm_nonneg _),pe,norm_sub_sq_real,map_sum,← real_inner_self_eq_norm_sq,← real_inner_self_eq_norm_sq,sum_inner]; simp only [inner_sum]
  --> ⊢ √8 * √(⟪g.K, g.K⟫ - 2 * ∑ i ∈ range n, ⟪g.K, (mr c) (x i • (g.mu c (s i)).K)⟫ + ∑ x_1 ∈ range n, ∑ i ∈ range n, ⟪(mr c) (x x_1 • (g.mu c (s x_1)).K), (mr c) (x i • (g.mu c (s i)).K)⟫) = √8 * √((g.pr g).w - 2 * ∑ k ∈ range n, x k * (((g.pr g).mu c (s k)).w * m1N (((g.pr g).mu c (s k)).v c) (((g.pr g).mu c (s k)).d c)) + tri n fun i j => x i * x j * ((g.pr g).w * m2 ((g.pr g).v c) ((g.pr g).d c) (s i + s j)))
  congr 3
  --> ⊢ ⟪g.K, g.K⟫ - 2 * ∑ i ∈ range n, ⟪g.K, (mr c) (x i • (g.mu c (s i)).K)⟫ = (g.pr g).w - 2 * ∑ k ∈ range n, x k * (((g.pr g).mu c (s k)).w * m1N (((g.pr g).mu c (s k)).v c) (((g.pr g).mu c (s k)).d c))
  · congr 1; exact At.ip o o; congr 1; refine sc fun i a => ?_
    --> i : ℕ;  a : i < n
    --> ⊢ … = x i * (((g.pr g).mu c (s i)).w * m1N (((g.pr g).mu c (s i)).v c) (((g.pr g).mu c (s i)).d c))
    rw [map_smul,real_inner_smul_right,m1E,← mom1 (p.mu k (h i a)) k,ipd]
    --> ⊢ x i * ∫ (x : X), g.K x * ((mr c) (g.mu c (s i)).K) x = x i * ∫ (x : X), c.r x * ((g.pr g).mu c (s i)).f x
    simp only [mra,o.e,(o.mu k (h i a)).e,At.muf o k (h i a),At.muf p k (h i a),← At.prf o o]; congr 2; ext; /-> x✝ : X  ⊢ g.f x✝ * (c.r x✝ * (rexp (-s i * c.r x✝ ^ 2) * g.f x✝)) = c.r x✝ * (rexp (-s i * c.r x✝ ^ 2) * (g.f x✝ * g.f x✝)) -/ ring
  --> ⊢ ∑ x_1 ∈ range n, ∑ i ∈ range n, ⟪(mr c) (x x_1 • (g.mu c (s x_1)).K), (mr c) (x i • (g.mu c (s i)).K)⟫ = tri n fun i j => x i * x j * ((g.pr g).w * m2 ((g.pr g).v c) ((g.pr g).d c) (s i + s j))
  · refine (trie (fun i a j b => ?_) fun _ _ _ _ => real_inner_comm _ _).symm
    --> i : ℕ;  a : i < n;  j : ℕ;  b : j < n
    --> ⊢ … = ⟪(mr c) (x i • (g.mu c (s i)).K), (mr c) (x j • (g.mu c (s j)).K)⟫
    have a := h i a; have b := h j b; have d := add_nonneg a b
    --> a : 0 ≤ s i;  b : 0 ≤ s j;  d : 0 ≤ s i + s j
    rw [← mom2 p k d,ipd,← integral_const_mul]
    --> ⊢ ∫ (a : X), x i * x j * (c.r a ^ 2 * ((g.pr g).mu c (s i + s j)).f a) = ∫ (x_1 : X), ((mr c) (x i • (g.mu c (s i)).K)) x_1 * ((mr c) (x j • (g.mu c (s j)).K)) x_1
    simp only [mra,ac,(o.mu k a).e,(o.mu k b).e,At.muf o k a,At.muf o k b,At.muf p k d,← At.prf o o,neg_add,add_mul,exp_add]; congr 1; ext; /-> x✝ : X  ⊢ x i * x j * (c.r x✝ ^ 2 * (rexp (-s i * c.r x✝ ^ 2) * rexp (-s j * c.r x✝ ^ 2) * (g.f x✝ * g.f x✝))) = c.r x✝ * (x i * (rexp (-s i * c.r x✝ ^ 2) * g.f x✝)) * (c.r x✝ * (x j * (rexp (-s j * c.r x✝ ^ 2) * g.f x✝))) -/ ring
def kl (g : At) (E h : ℝ) (n : ℕ) (s x : ℕ → ℝ) : Ls := ⟨3+n,fun k => scl (if k=0 then 1/h else if k=1 then -1/h else if k=2 then -E else -x (k-3)) (g.ht (if k=0 then -h else if k=1 then h else if k=2 then 0 else s (k-3))).fr⟩
def kerr (g : At) (E h : ℝ) (n : ℕ) (s x : ℕ → ℝ) := 0.00000000000000003/h*√(fS (g.ht (-(1000000*h))) (g.ht (-(1000000*h))))+√((kl g E h n s x).dt fS)
def kok (g : At) (h : ℝ) (n : ℕ) (s : ℕ → ℝ) := 0<h ∧ (g.ht (-h)).ok ∧ (g.ht (-(1000000*h))).ok ∧ ∀ k<n, (g.ht (s k)).ok
lemma keb {g : At} (o : g.ok) (E) {h n s} (x) (k : kok g h n s) {e} (m : e∈Sm) :
    |kin g.K e-E*⟪g.K,e⟫-⟪∑ i∈range n, x i•(g.ht (s i)).K,e⟫| ≤ kerr g E h n s x*kn e := by
  obtain ⟨p,a,b,c⟩ := k
  --> p : 0 < h;  a : (g.ht (-h)).ok;  b : (g.ht (-(1000000 * h))).ok;  c : ∀ k < n, (g.ht (s k)).ok
  have I : (kl g E h n s x).Is (h⁻¹•((g.ht (-h)).K-(g.ht h).K)-E•g.K-∑ i∈range n, x i•(g.ht (s i)).K) := by
    refine (Ls.mkI (L:=kl g E h n s x) fun i (q : i<3+n) => At.Is.scl ⟨?_,rfl⟩ _).to ((sum_range_add _ 3 n).trans ?_)
    --> i : ℕ;  q : i < 3 + n
    --> ⊢ (toA (g.ht (if i = 0 then -h else if i = 1 then h else if i = 2 then 0 else s (i - 3))).fr).ok
    · split_ifs; /-> h✝ : i = 0  ⊢ (toA (g.ht (-h)).fr).ok -/ exacts [a,o.ht p.le,o.ht le_rfl,c _ (by omega)]
    · simp [sum_range_succ,show g.ht 0=g by simp [At.ht],show ∀ i, 3+i≠1 by omega,show ∀ i, 3+i≠2 by omega]; /-> ⊢ h⁻¹ • (g.ht (-h)).K + (-1 / h) • (g.ht h).K + -(E • g.K) + -∑ x_1 ∈ range n, x x_1 • (g.ht (s x_1)).K = … - ∑ i ∈ range n, x i • (g.ht (s i)).K -/ module
  rw [kerr,I.dt rS fun f _ g _ => real_inner_comm g f,rS _ _ b b]; simp only [innerₗ_apply_apply,← norm_eq_sqrt_real_inner]
  --> ⊢ … ≤ (3e-17 / h * ‖(g.ht (-(1000000 * h))).K‖ + ‖h⁻¹ • ((g.ht (-h)).K - (g.ht h).K) - E • g.K - ∑ i ∈ range n, x i • (g.ht (s i)).K‖) * kn e
  grw [← kn1,add_mul,← kinD o p a b m,← abs_real_inner_le_norm,← abs_add_le]
  --> ⊢ … ≤ |(kin g.K) e - ⟪h⁻¹ • ((g.ht (-h)).K - (g.ht h).K), e⟫ + ⟪…, e⟫|
  apply le_of_eq; congr 1; simp only [inner_sub_left,real_inner_smul_left]; /-> ⊢ … = (kin g.K) e - h⁻¹ * (⟪(g.ht (-h)).K, e⟫ - ⟪(g.ht h).K, e⟫) + (h⁻¹ * (⟪(g.ht (-h)).K, e⟫ - ⟪(g.ht h).K, e⟫) - E * ⟪g.K, e⟫ - ⟪∑ i ∈ range n, x i • (g.ht (s i)).K, e⟫) -/ ring
structure Lf where (m : ℕ) (h : ℕ → ℝ) (n : ℕ → ℕ → ℕ) (s x : ℕ → ℕ → ℕ → ℝ)
namespace Lf
variable (D : Lf) (L : Ls) (E : ℝ)
def it (i a k : ℕ) (f : ℕ) := if k<D.n i a then (if a=7 then scl (D.x i a k) ((L.a i).ht (D.s i a k)).fr f else scl (cq a*D.x i a k) ((L.a i).mu (ch a) (D.s i a k)).fr f) else scl 0 (L.g i) f
def ls := Ls.grid (L.n*8) D.m fun j k => D.it L (j/8) (j%8) k
def ok := ∀ i<L.n, (∀ a<8, D.n i a ≤ D.m) ∧ (∀ a<7, ∀ k<D.n i a, 0 ≤ D.s i a k) ∧ kok (L.a i) (D.h i) (D.n i 7) (D.s i 7)
def er := ∑ i∈range L.n, (kerr (L.a i) E (D.h i) (D.n i 7) (D.s i 7) (D.x i 7)+∑ a∈range 7, |cq a| *(√8*pe ((L.a i).pr (L.a i)) (ch a) (D.n i a) (D.s i a) (D.x i a)))
variable {D L}
lemma b {f} (I : L.Is f) (o : D.ok L) : ∃ r, (D.ls L).Is r ∧ ∀ e∈Sm, st e=e → |hq E (sy f) e-⟪r,e⟫| ≤ D.er L E*kn e := by
  let G i a k := if k<D.n i a then (if a=7 then D.x i a k•((L.a i).ht (D.s i a k)).K else (cq a*D.x i a k)•((L.a i).mu (ch a) (D.s i a k)).K) else (0:ℝ)•(L.a i).K
  have A (i) (p : i<L.n) (a) (q : a<8) (k) : (toA (D.it L i a k)).Is (G i a k) := by
    unfold it; simp only [G]; split_ifs with u v <;> refine At.Is.scl ⟨?_,rfl⟩ _
    --> u : k < D.n i a;  v : a = 7  ⊢ (toA ((L.a i).ht (D.s i a k)).fr).ok
    · subst v; /-> q : 7 < 8;  u : k < D.n i 7  ⊢ (toA ((L.a i).ht (D.s i 7 k)).fr).ok -/ exact (o i p).2.2.2.2.2 k u
    --> u : k < D.n i a;  v : ¬a = 7  ⊢ (toA ((L.a i).mu (ch a) (D.s i a k)).fr).ok
    exacts [(I.1 i p).mu (cho a) ((o i p).2.1 a (by omega) k u),I.1 i p]
  refine ⟨_,(Ls.gridI fun j p k _ => A _ (dm p).1 _ (dm p).2 k).to (sg L.n 8 fun i a => ∑ k∈range D.m, G i a k),fun e s y => ?_⟩
  --> e : DS X;  s : e ∈ Sm;  y : st e = e
  --> ⊢ |((hq E) (sy f)) e - ⟪∑ i ∈ range L.n, ∑ j ∈ range 8, ∑ k ∈ range D.m, G i j k, e⟫| ≤ D.er L E * kn e
  rw [hqsy E I.sm s y,← I.2,Ls.K,LinearMap.map_sum₂,sum_inner,← sum_sub_distrib,er,sum_mul]
  --> ⊢ |∑ x ∈ range L.n, (((hq E) (L.a x).K) e - ⟪∑ j ∈ range 8, ∑ k ∈ range D.m, G x j k, e⟫)| ≤ ∑ i ∈ range L.n, (kerr (L.a i) E (D.h i) (D.n i 7) (D.s i 7) (D.x i 7) + ∑ a ∈ range 7, |cq a| * (√8 * pe ((L.a i).pr (L.a i)) (ch a) (D.n i a) (D.s i a) (D.x i a))) * kn e
  refine (abs_sum_le_sum_abs _ _).trans (sum_le_sum fun i p => ?_)
  --> i : ℕ;  p : i ∈ range L.n
  --> ⊢ |((hq E) (L.a i).K) e - ⟪∑ j ∈ range 8, ∑ k ∈ range D.m, G i j k, e⟫| ≤ …
  rw [mem_range] at p; obtain ⟨a,b,c⟩ := o i p
  --> p : i < L.n;  a : ∀ a < 8, D.n i a ≤ D.m;  b : ∀ a < 7, ∀ k < D.n i a, 0 ≤ D.s i a k
  --> c : kok (L.a i) (D.h i) (D.n i 7) (D.s i 7)
  have B (j) (q : j<8) : ∑ k∈range D.m, G i j k=∑ k∈range (D.n i j), if j=7 then D.x i j k•((L.a i).ht (D.s i j k)).K else (cq j*D.x i j k)•((L.a i).mu (ch j) (D.s i j k)).K := by
    simp only [G,zero_smul,← sum_filter]; congr 1; have := a j q; ext; simp; /-> this : D.n i j ≤ D.m  ⊢ a✝ < D.n i j → a✝ < D.m -/ omega
  rw [sc B,sum_range_succ,inner_add_left,hqd,sum_inner,add_mul,sum_mul,show ∀ a b c d e : ℝ, a+b-c-(d+e)=a-c-e+(b-d) by intros; ring,← sum_sub_distrib]
  refine (abs_add_le _ _).trans (add_le_add (by simpa using keb (I.1 i p) E (D.x i 7) c s) ((abs_sum_le_sum_abs _ _).trans (sum_le_sum fun j q => ?_)))
  --> j : ℕ;  q : j ∈ range 7
  --> ⊢ |cq j * ((pot (ch j)) (L.a i).K) e - ⟪∑ k ∈ range (D.n i j), if j = 7 then D.x i j k • ((L.a i).ht (D.s i j k)).K else (cq j * D.x i j k) • ((L.a i).mu (ch j) (D.s i j k)).K, e⟫| ≤ |cq j| * (√8 * pe ((L.a i).pr (L.a i)) (ch j) (D.n i j) (D.s i j) (D.x i j)) * kn e
  rw [mem_range] at q; simp only [q.ne,if_false,mul_smul,← smul_sum,real_inner_smul_left,← mul_sub,abs_mul]
  --> q : j < 7
  --> ⊢ |cq j| * |((pot (ch j)) (L.a i).K) e - ⟪∑ x ∈ range (D.n i j), D.x i j x • ((L.a i).mu (ch j) (D.s i j x)).K, e⟫| ≤ …
  grw [peb (I.1 i p) (cho j) _ (b j q) s]; apply le_of_eq; /-> ⊢ |cq j| * (√8 * … * kn e) = |cq j| * (√8 * pe ((L.a i).pr (L.a i)) (ch j) (D.n i j) (D.s i j) (D.x i j)) * kn e -/ ring
end Lf
def k1 (f : Vc) := 1/2*∑ i, ‖Dv (ev i) f‖^2
structure Hb (h : Space → ℝ) : Prop where
  c : Continuous h
  b : ∃ C, ∀ x, |h x| ≤ C
  i : Integrable fun x => h x^2
def Pt (t : ℝ) (h : Space → ℝ) (x : Space) := ∫ y, h y*gv t x y
def Mt.sj (M : Mt) (a m : ℝ) := 1 ≤ 0.0000001^2*(2*a*xg ng+m) ∧ ∀ i<ng, 1 ≤ (M.f (xg (i+1))+0.0000001)^2*(2*a*xg i+m)
def Mt.po (M : Mt) := ∀ k<M.n, 0<M.t k ∧ 0 ≤ M.w k
lemma exh {M : Mt} (p : M.po) {a m} (ha : 0 ≤ a) (hm : 0 ≤ m) (j : M.sj a m) {f : Vc} (s : f∈Sm) (c : HasCompactSupport f) :
    ∃ h, Hb h ∧ ∫ x, h x^2 ≤ a*k1 f+m*‖f‖^2 ∧ ∀ x, f x=∑ k∈range M.n, M.w k*Pt (M.t k) h x+1e-7*h x := by
  have o : M.ok := fun k a => ⟨(p k a).1.le,(p k a).2⟩
  let G : SchwartzMap Space ℂ := (c.comp_left Complex.ofReal_zero).toSchwartzMap (Complex.ofRealCLM.contDiff.comp s.1)
  let d (k : Space) := M.f (π^2*‖k‖^2)+1e-7
  have d0 (k) : 1e-7 ≤ d k := le_add_of_nonneg_left (o.f0 _)
  have dp (k) : 0<d k := by linarith [d0 k]
  have d1 (k) : 1 ≤ d k^2*(2*a*(π^2*‖k‖^2)+m) := by
    rcases gx (y:=π^2*‖k‖^2) (by positivity) with h|⟨i,h,u,v⟩
    --> h : xg ng ≤ π ^ 2 * ‖k‖ ^ 2
    · have := xg0 ng; refine j.1.trans ?_; gcongr; /-> this : 0 ≤ xg ng  ⊢ 1e-7 ≤ d k -/ exact d0 k
    --> i : ℕ;  h : i < ng;  u : xg i ≤ π ^ 2 * ‖k‖ ^ 2;  v : π ^ 2 * ‖k‖ ^ 2 ≤ xg (i + 1)
    · have := xg0 i; have := o.f0 (xg (i+1)); refine (j.2 i h).trans ?_; gcongr; /-> this✝ : 0 ≤ xg i;  this : 0 ≤ M.f (xg (i + 1))  ⊢ M.f (xg (i + 1)) + 1e-7 ≤ d k -/ exact add_le_add (o.an v) le_rfl
  let A k := (d k)⁻¹•(𝓕⁻ G) k
  have ml (p) : MemLp A p := ((𝓕⁻ G).memLp p).of_le_mul (c:=(1e-7)⁻¹) ((Continuous.inv₀ (by unfold d Mt.f; fun_prop) fun k => (dp k).ne').smul (𝓕⁻ G).continuous).aestronglyMeasurable (.of_forall fun k => by
    --> p : ENNReal;  k : Space  ⊢ ‖A k‖ ≤ 1e-7⁻¹ * ‖(𝓕⁻ G) k‖
    rw [norm_smul_of_nonneg (inv_pos.2 (dp k)).le]; gcongr; /-> ⊢ 1e-7 ≤ d k -/ exact d0 k)
  have i := memLp_one_iff_integrable.1 (ml 1)
  --> i : Integrable A volume
  have P := plan i (ml 2) i (ml 2)
  --> P : Integrable (fun k => ⟪𝓕 A k, 𝓕 A k⟫) volume ∧ ∫ (k : Space), ⟪𝓕 A k, 𝓕 A k⟫ = ∫ (x : Space), ⟪A x, A x⟫
  have b (x) : ‖𝓕 A x‖ ≤ ∫ x, ‖A x‖ := VectorFourier.norm_fourierIntegral_le_integral_norm ..
  have ch := Complex.continuous_re.comp (fc i)
  --> ch : Continuous (Complex.re ∘ 𝓕 A)
  have r (z : ℂ) : z.re^2 ≤ ⟪z,z⟫ := by rw [ic]; /-> ⊢ z.re ^ 2 ≤ z.re * z.re + z.im * z.im -/ nlinarith [sq_nonneg z.im]
  have i2 : Integrable fun x => (𝓕 A x).re^2 := P.1.mono' (ch.pow 2).aestronglyMeasurable (.of_forall fun x => by rw [norm_of_nonneg (sq_nonneg _)]; /-> x : Space  ⊢ (𝓕 A x).re ^ 2 ≤ ⟪𝓕 A x, 𝓕 A x⟫ -/ exact r _)
  refine ⟨fun x => (𝓕 A x).re,⟨ch,⟨_,fun x => (Complex.abs_re_le_norm _).trans (b x)⟩,i2⟩,?_,fun x => ?_⟩
  --> ⊢ ∫ (x : Space), (fun x => (𝓕 A x).re) x ^ 2 ≤ a * k1 f + m * ‖f‖ ^ 2
  · let q (f : Vc) (k : Space) := ⟪𝓕 (fun x => (f x:ℂ)) (-k),𝓕 (fun x => (f x:ℂ)) (-k)⟫
    have qi (f) : Integrable (q f) := (plan f.l1 f.l2 f.l1 f.l2).1.comp_neg
    have qe (f : Vc) : ‖f‖^2=∫ k, q f k := by
      rw [← integral_neg_eq_self,nsq]; simp only [q,neg_neg]; rw [(plan f.l1 f.l2 f.l1 f.l2).2]; /-> ⊢ ∫ (x : Space), f x ^ 2 = ∫ (x : Space), ⟪↑(f x), ↑(f x)⟫ -/ simp
    have qd (v k) : q (Dv v f) k=(2*π*⟪v,k⟫)^2*q f k := by
      simp only [q,fe]; rw [fD s (fun x => ⟪x,-k⟫) (by fun_prop) v fun x t => by rw [inner_add_left,real_inner_smul_left]]; simp only [ic]; simp; ring
    have J := ((integrable_finsetSum univ fun i _ => qi (Dv (ev i) f)).const_mul (1/2)).const_mul a
    --> J : Integrable (fun x => a * (1 / 2 * ∑ i, q ((Dv (ev i)) f) x)) volume
    simp only [k1,qe]; rw [← integral_finsetSum _ fun _ _ => qi _]; simp only [← integral_const_mul]; rw [← integral_add J ((qi f).const_mul m)]
    --> ⊢ ∫ (x : Space), (𝓕 A x).re ^ 2 ≤ ∫ (a_1 : Space), a * (1 / 2 * ∑ i, q ((Dv (ev i)) f) a_1) + m * q f a_1
    refine ((integral_mono i2 P.1 fun x => r _).trans P.2.le).trans (integral_mono_of_nonneg (.of_forall fun _ => real_inner_self_nonneg) (J.add ((qi f).const_mul m)) (.of_forall fun k => ?_))
    --> k : Space
    --> ⊢ (fun x => ⟪A x, A x⟫) k ≤ (fun a_1 => a * (1 / 2 * ∑ i, q ((Dv (ev i)) f) a_1) + m * q f a_1) k
    have e : ⟪A k,A k⟫=(d k)⁻¹*((d k)⁻¹*q f k) := by simp only [A,real_inner_smul_left,real_inner_smul_right,SchwartzMap.fourierInv_coe,fourierInv_eq_fourier_neg]; /-> ⊢ (d k)⁻¹ * ((d k)⁻¹ * ⟪𝓕 (⇑G) (-k), 𝓕 (⇑G) (-k)⟫) = (d k)⁻¹ * ((d k)⁻¹ * q f k) -/ rfl
    have := mul_le_mul_of_nonneg_left (d1 k) (show 0 ≤ q f k from real_inner_self_nonneg)
    --> this : q f k * 1 ≤ q f k * (d k ^ 2 * (2 * a * (π ^ 2 * ‖k‖ ^ 2) + m))
    simp only [e,inv_mul_le_iff₀ (dp k),qd]; rw [n3] at this; simp [Fin.sum_univ_three,ip3,ev]; /-> this : q f k * 1 ≤ q f k * (d k ^ 2 * (2 * a * (π ^ 2 * (k.ofLp 0 ^ 2 + k.ofLp 1 ^ 2 + k.ofLp 2 ^ 2)) + m))  ⊢ q f k ≤ d k * (d k * (a * (2⁻¹ * ((2 * π * k.ofLp 0) ^ 2 * q f k + (2 * π * k.ofLp 1) ^ 2 * q f k + (2 * π * k.ofLp 2) ^ 2 * q f k)) + m * q f k)) -/ linarith
  --> x : Space
  --> ⊢ f x = ∑ k ∈ range M.n, M.w k * Pt (M.t k) (fun x => (𝓕 A x).re) x + 1e-7 * (fun x => (𝓕 A x).re) x
  · have I : Integrable fun k => ee ⟪k,x⟫*A k := i.bdd_mul (c:=1) (Continuous.aestronglyMeasurable (by fun_prop)) (by simp)
    have Ir : Integrable fun k => (ee ⟪k,x⟫*A k).re := I.re
    have re {f : Space → ℂ} (h : Integrable f) : (∫ x, f x).re=∫ x, (f x).re := (integral_re h).symm
    have J {t : ℝ} (h : 0<t) : Integrable fun k => (exp (-t*(π^2*‖k‖^2)):ℝ)*(ee ⟪k,x⟫*A k) := I.bdd_mul (c:=1) (Continuous.aestronglyMeasurable (by fun_prop)) (.of_forall fun k => by rw [Complex.norm_real]; simp; /-> t : ℝ;  h : 0 < t;  k : Space  ⊢ 0 ≤ t * (π ^ 2 * ‖k‖ ^ 2) -/ positivity)
    have E {t : ℝ} (h : 0<t) : Pt t (fun x => (𝓕 A x).re) x=(∫ k, (exp (-t*(π^2*‖k‖^2)):ℝ)*(ee ⟪k,x⟫*A k)).re := by
      have g : Integrable fun y => (gv t x y:ℂ) := (gvd h x).i.ofReal
      have := congrArg Complex.re (ffl i g)
      --> this : (∫ (x_1 : Space), 𝓕 A x_1 * ↑(gv t x x_1)).re = (∫ (x_1 : Space), A x_1 * 𝓕 (fun y => ↑(gv t x y)) x_1).re
      rw [re (g.bdd_mul (fc i).aestronglyMeasurable (.of_forall b))] at this
      --> this : ∫ (x_1 : Space), (𝓕 A x_1 * ↑(gv t x x_1)).re = (∫ (x_1 : Space), A x_1 * 𝓕 (fun y => ↑(gv t x y)) x_1).re
      simp only [Complex.re_mul_ofReal] at this
      --> this : ∫ (x_1 : Space), (𝓕 A x_1).re * gv t x x_1 = (∫ (x_1 : Space), A x_1 * 𝓕 (fun y => ↑(gv t x y)) x_1).re
      refine this.trans ?_; congr 2; ext k; rw [fe,gvf h,real_inner_comm]; /-> k : Space  ⊢ A k * (ee ⟪k, x⟫ * ↑(rexp (-t * (π ^ 2 * ‖k‖ ^ 2)))) = ↑(rexp (-t * (π ^ 2 * ‖k‖ ^ 2))) * (ee ⟪k, x⟫ * A k) -/ ring
    have K (k) (h : k∈range M.n) := (J (p k (mem_range.1 h)).1).const_mul (M.w k)
    --> K : ∀ k ∈ range M.n, Integrable (fun x_1 => ↑(M.w k) * (↑(rexp (-M.t k * (π ^ 2 * ‖x_1‖ ^ 2))) * (ee ⟪x_1, x⟫ * A x_1))) volume
    have : (f x:ℂ)=∑ j∈range M.n, M.w j*(∫ k, (exp (-M.t j*(π^2*‖k‖^2)):ℝ)*(ee ⟪k,x⟫*A k))+(1e-7:ℝ)*𝓕 A x := by
      simp only [fe,← integral_const_mul]; rw [← integral_finsetSum _ K,← integral_add (integrable_finsetSum _ K) (I.const_mul _)]
      --> ⊢ ↑(f x) = ∫ (a : Space), ∑ i ∈ range M.n, ↑(M.w i) * (↑(rexp (-M.t i * (π ^ 2 * ‖a‖ ^ 2))) * (ee ⟪a, x⟫ * A a)) + ↑1e-7 * (ee ⟪a, x⟫ * A a)
      rw [show (f x:ℂ)=𝓕 (𝓕⁻ G) x by rw [FourierTransform.fourier_fourierInv_eq]; rfl,SchwartzMap.fourier_coe,fe]; congr 1; ext k
      --> k : Space
      --> ⊢ ee ⟪k, x⟫ * (𝓕⁻ G) k = ∑ i ∈ range M.n, ↑(M.w i) * (↑(rexp (-M.t i * (π ^ 2 * ‖k‖ ^ 2))) * (ee ⟪k, x⟫ * A k)) + ↑1e-7 * (ee ⟪k, x⟫ * A k)
      have z : (𝓕⁻ G : SchwartzMap Space ℂ) k=d k•A k := (smul_inv_smul₀ (dp k).ne' _).symm
      rw [z,Complex.real_smul,mul_left_comm]
      --> ⊢ ↑(d k) * (ee ⟪k, x⟫ * A k) = …
      simp only [d,Mt.f,Complex.ofReal_add,Complex.ofReal_sum,Complex.ofReal_mul,add_mul,sum_mul,mul_assoc]
    refine (congrArg Complex.re this).trans ?_
    --> ⊢ ((∑ j ∈ range M.n, ↑(M.w j) * ∫ (k : Space), ↑(rexp (-M.t j * (π ^ 2 * ‖k‖ ^ 2))) * (ee ⟪k, x⟫ * A k)) + ↑1e-7 * 𝓕 A x).re = …
    simp only [Complex.add_re,Complex.re_sum,Complex.re_ofReal_mul]; congr 1; /-> ⊢ ∑ x_1 ∈ range M.n, M.w x_1 * (∫ (k : Space), ↑(rexp (-M.t x_1 * (π ^ 2 * ‖k‖ ^ 2))) * (ee ⟪k, x⟫ * A k)).re = … -/ exact sc fun k h => by rw [E (p k h).1]
def HasI (f : Space → ℝ) (a : ℝ) := Integrable f ∧ ∫ x, f x=a
lemma HasI.sum {n} {f : ℕ → Space → ℝ} {a : ℕ → ℝ} (h : ∀ i<n, HasI (f i) (a i)) : HasI (fun x => ∑ i∈range n, f i x) (∑ i∈range n, a i) := …  -- left out, as it's much like another proof
lemma HasI.cm {f a} (h : HasI f a) (c) : HasI (fun x => c*f x) (c*a) := ⟨h.1.const_mul c,by rw [integral_const_mul,h.2]⟩
lemma HasI.add {f a g b} (h : HasI f a) (k : HasI g b) : HasI (fun x => f x+g x) (a+b) := ⟨h.1.add k.1,by rw [integral_add h.1 k.1,h.2,k.2]⟩
def ma (s z t r w : ℝ) : At := ⟨s+t,s+r,s,z,z,w⟩
lemma mao {s t r} (a : 0<s) (b : 0<t) (c : 0<r) (z w) : (ma s z t r w).ok := ⟨add_pos a b,by simp only [ma,At.D]; /-> ⊢ 0 < (s + t) * (s + r) - s * s -/ nlinarith [mul_pos a b,mul_pos a c,mul_pos b c]⟩
def mL (U : Os) (M : Mt) := Ls.grid (U.n*M.n) M.n fun i j => (ma (U.s (i/M.n)) (U.z (i/M.n)) (M.t (i%M.n)) (M.t j) (U.w (i/M.n)*M.w (i%M.n)*M.w j)).fr
lemma mLI {U : Os} {M : Mt} (o : U.ok) (p : M.po) : (mL U M).Is (∑ k∈range U.n, ∑ i∈range M.n, ∑ j∈range M.n, (ma (U.s k) (U.z k) (M.t i) (M.t j) (U.w k*M.w i*M.w j)).K) :=
  (show (mL U M).Is _ from Ls.gridI (G:=fun i j => (ma (U.s (i/M.n)) (U.z (i/M.n)) (M.t (i%M.n)) (M.t j) (U.w (i/M.n)*M.w (i%M.n)*M.w j)).K) fun _ a j b => by rw [tf]; exact ⟨mao (o _ (dm a).1) (p _ (dm a).2).1 (p j b).1 _ _,rfl⟩).to (sg U.n M.n fun k i => ∑ j∈range M.n, (ma (U.s k) (U.z k) (M.t i) (M.t j) (U.w k*M.w i*M.w j)).K)
def Os.ht (u : Os) (M : Mt) : Os := ⟨u.n*M.n,fun i => u.s (i/M.n)+M.t (i%M.n),fun i => u.z (i/M.n),fun i => u.w (i/M.n)*M.w (i%M.n)⟩
lemma Os.ok.ht {u : Os} {M : Mt} (o : u.ok) (p : M.po) : (u.ht M).ok := fun _ a => add_pos (o _ (dm a).1) (p _ (dm a).2).1
def Os.cat (u v : Os) : Os := ⟨u.n+v.n,fun i => if i<u.n then u.s i else v.s (i-u.n),fun i => if i<u.n then u.z i else v.z (i-u.n),fun i => if i<u.n then u.w i else v.w (i-u.n)⟩
lemma Os.catV (u v : Os) : (u.cat v).V=u.V+v.V := by
  refine (sum_range_add _ _ _).trans ?_; /-> ⊢ ∑ x ∈ range u.n, (u.cat v).w x • gV ((u.cat v).s x) ((u.cat v).z x) + ∑ x ∈ range v.n, (u.cat v).w (u.n + x) • gV ((u.cat v).s (u.n + x)) ((u.cat v).z (u.n + x)) = u.V + v.V -/ congr 1 <;> exact sc fun i p => by simp [cat,p]
lemma Os.ok.cat {u v : Os} (o : u.ok) (p : v.ok) : (u.cat v).ok := fun i (a : i<u.n+v.n) => by
  --> ⊢ 0 < (u.cat v).s i
  simp only [Os.cat]; split_ifs with h; /-> h : i < u.n  ⊢ 0 < u.s i -/ exacts [o i h,p _ (by omega)]
namespace Hb
variable {h : Space → ℝ} (H : Hb h)
include H
lemma d {E} [NormedAddCommGroup E] {f : E → ℝ} (k : Dec f) {p : E → Space} (c : Continuous p) : Dec fun x => h (p x)*f x := H.b.elim fun C b => k.bm (H.c.comp c) C fun _ => b _
lemma d1 (f : Vc) : Integrable fun x => h x*f x := (H.d f.d continuous_id).i
lemma d2 (f : Kr) : Integrable fun x : X => h x.1*(h x.2*f x) := (H.d (H.d f.d continuous_snd) continuous_fst).i
def v : Vc →ₗ[ℝ] ℝ := ⟨⟨fun f => ∫ x, h x*f x,fun f g => by simp [mul_add,integral_add (H.d1 f) (H.d1 g)]⟩,fun c f => by simp [mul_left_comm _ c,integral_const_mul]⟩
def k : Kr →ₗ[ℝ] ℝ := ⟨⟨fun f => ∫ x : X, h x.1*(h x.2*f x),fun f g => by simp [mul_add,integral_add (H.d2 f) (H.d2 g)]⟩,fun c f => by simp [mul_left_comm _ c,integral_const_mul]⟩
lemma vd (f) : H.v f=∫ x, h x*f x := rfl
lemma kd (f) : H.k f=∫ x : X, h x.1*(h x.2*f x) := rfl
lemma kt (f) : H.k (tn f f)=H.v f^2 := by rw [kd,vd,pow_two,← integral_prod_mul]; congr 1; ext; simp; /-> x✝ : X  ⊢ h x✝.1 * (h x✝.2 * (f x✝.1 * f x✝.2)) = h x✝.1 * f x✝.1 * (h x✝.2 * f x✝.2) -/ ring
lemma vb (f) : H.v f^2 ≤ ‖f‖^2*∫ x, h x^2 := by
  have := cs1 (H.d1 f) f.d.sq.i H.i (fun _ => sq_nonneg _) (fun _ => sq_nonneg _) (.of_forall fun x => le_of_eq (by ring))
  --> this : |∫ (x : Space), h x * f x| ≤ √(∫ (x : Space), f x ^ 2) * √(∫ (x : Space), h x ^ 2)
  rw [← sq_abs,vd]; grw [this]; /-> ⊢ (√(∫ (x : Space), f x ^ 2) * √(∫ (x : Space), h x ^ 2)) ^ 2 ≤ ‖f‖ ^ 2 * ∫ (x : Space), h x ^ 2 -/ rw [mul_pow,sq_sqrt (by positivity),sq_sqrt (by positivity),nsq]
lemma tr {K : Kr} {C : ℝ} (p : 0 ≤ C) (b : ∀ v, ⟪K,tn v v⟫ ≤ C*‖v‖^2) : H.k K ≤ C*∫ x, h x^2 := by
  obtain ⟨c,h1,h2,h3,-⟩ := cut (E:=Space)
  --> c : ℕ → Space → ℝ;  h1 : ∀ (n : ℕ), ContDiff ℝ ∞ (c n) ∧ HasCompactSupport (c n)
  --> h2 : ∀ (n : ℕ) (x : Space), |c n x| ≤ 1
  --> h3 : ∀ (x : Space), ∀ᶠ (n : ℕ) in atTop, c n x = 1 ∧ fderiv ℝ (c n) x = 0
  have D (n) : Dec fun x => h x*c n x := H.d (Dec.cs (h1 n).1.continuous (h1 n).2) continuous_id
  refine le_of_tendsto' (tendsto_integral_of_dominated_convergence _ (fun n => (K.d.mul ((D n).ten (D n))).i.1) (H.d2 K).norm (fun n => .of_forall fun x => ?_) (.of_forall fun x => tendsto_const_nhds.congr' ?_)) fun n => ?_
  --> n : ℕ;  x : X  ⊢ ‖K x * (h x.1 * c n x.1 * (h x.2 * c n x.2))‖ ≤ ‖h x.1 * (h x.2 * K x)‖
  · simp only [norm_eq_abs,abs_mul]; grw [h2,h2]; apply le_of_eq; /-> ⊢ |K x| * (|h x.1| * 1 * (|h x.2| * 1)) = |h x.1| * (|h x.2| * |K x|) -/ ring
  --> x : X
  --> ⊢ (fun x_1 => h x.1 * (h x.2 * K x)) =ᶠ[atTop] fun n => K x * (h x.1 * c n x.1 * (h x.2 * c n x.2))
  · filter_upwards [h3 x.1,h3 x.2] with n a b; rw [a.1,b.1]; /-> n : ℕ;  a : c n x.1 = 1 ∧ fderiv ℝ (c n) x.1 = 0;  b : c n x.2 = 1 ∧ fderiv ℝ (c n) x.2 = 0  ⊢ h x.1 * (h x.2 * K x) = K x * (h x.1 * 1 * (h x.2 * 1)) -/ ring
  --> n : ℕ  ⊢ ∫ (a : X), K a * (h a.1 * c n a.1 * (h a.2 * c n a.2)) ≤ C * ∫ (x : Space), h x ^ 2
  · have := b (ds fun x => h x*c n x); simp only [ipd,nsq,tna,(D n).e] at this
    --> this : ∫ (x : X), K x * (h x.1 * c n x.1 * (h x.2 * c n x.2)) ≤ C * ∫ (x : Space), (h x * c n x) ^ 2
    refine this.trans (mul_le_mul_of_nonneg_left (integral_mono (D n).sq.i H.i fun x => ?_) p)
    --> x : Space  ⊢ (h x * c n x) ^ 2 ≤ h x ^ 2
    simp only [sq_le_sq,abs_mul]; grw [h2]; /-> ⊢ |h x| * 1 ≤ |h x| -/ simp
omit H in
lemma g0 (t x y) : gv t x y=gv t 0 (y-x) := by simp [gv]
lemma p1 {s t} (a : 0<s) (b : 0<t) (z) : HasI (fun x => gv s (z•ev 2) x*Pt t h x) (H.v (gV (s+t) z)) := by
  have I := (H.d (((gvd a (z•ev 2)).ten (gvd b 0)).cp (fun x : X => (x.1,x.2-x.1)) (by fun_prop) fun x => by
    --> x : X  ⊢ ‖x‖ ≤ 2 * ‖(x.1, x.2 - x.1)‖
    have := norm_le_insert' x.2 x.1; have := norm_nonneg x.1; simp only [Prod.norm_def,max_def]; split_ifs <;> linarith) continuous_snd).i
  --> I : Integrable (fun x => h x.2 * (gv s (z • ev 2) (x.1, x.2 - x.1).1 * gv t 0 (x.1, x.2 - x.1).2)) volume
  simp only [← g0] at I
  --> I : Integrable (fun x => h x.2 * (gv s (z • ev 2) x.1 * gv t x.1 x.2)) volume
  simp only [Pt,← integral_const_mul,mul_left_comm _ (h _)]
  --> ⊢ HasI (fun x => ∫ (a : Space), h a * (gv s (z • ev 2) x * gv t x a)) (H.v (gV (s + t) z))
  refine ⟨I.integral_prod_left,(integral_integral_swap I).trans ?_⟩
  --> ⊢ ∫ (y : Space) (x : Space), h y * (gv s (z • ev 2) x * gv t x y) = H.v (gV (s + t) z)
  rw [vd,gVe (add_pos a b)]; congr 1; ext y; /-> y : Space  ⊢ ∫ (x : Space), h y * (gv s (z • ev 2) x * gv t x y) = h y * gv (s + t) (z • ev 2) y -/ simp only [integral_const_mul,gvs t _ y,gvc a b]
lemma p2 {s t r} (a : 0<s) (b : 0<t) (c : 0<r) (z w) : HasI (fun x => w*(gv s (z•ev 2) x*(Pt t h x*Pt r h x))) (H.k (ma s z t r w).K) := by
  have I := (H.d (H.d (((((gvd b 0).ten (gvd c 0)).ten (gvd a (z•ev 2))).cp (fun x : X×Space => ((x.1.1-x.2,x.1.2-x.2),x.2)) (by fun_prop) fun x => by
    --> x : X × Space  ⊢ ‖x‖ ≤ 2 * ‖((x.1.1 - x.2, x.1.2 - x.2), x.2)‖
    have := norm_le_insert' x.1.1 x.2; have := norm_le_insert' x.1.2 x.2; have := norm_nonneg x.2; simp only [Prod.norm_def,max_def]; split_ifs <;> linarith).cm w) continuous_fst.snd) continuous_fst.fst).i
  --> I : Integrable (fun x => h x.1.1 * (h x.1.2 * (w * (gv t 0 ((x.1.1 - x.2, x.1.2 - x.2), x.2).1.1 * gv r 0 ((x.1.1 - x.2, x.1.2 - x.2), x.2).1.2 * gv s (z • ev 2) ((x.1.1 - x.2, x.1.2 - x.2), x.2).2)))) volume
  simp only [← g0] at I
  --> I : Integrable (fun x => h x.1.1 * (h x.1.2 * (w * (gv t x.2 x.1.1 * gv r x.2 x.1.2 * gv s (z • ev 2) x.2)))) volume
  have e (x) : w*(gv s (z•ev 2) x*(Pt t h x*Pt r h x))=∫ y : X, h y.1*(h y.2*(w*(gv t x y.1*gv r x y.2*gv s (z•ev 2) x))) := by
    simp only [Pt,← integral_prod_mul]; simp only [← integral_const_mul]; congr 1; ext; /-> x✝ : Space × Space  ⊢ w * (gv s (z • ev 2) x * (h x✝.1 * gv t x x✝.1 * (h x✝.2 * gv r x x✝.2))) = h x✝.1 * (h x✝.2 * (w * (gv t x x✝.1 * gv r x x✝.2 * gv s (z • ev 2) x))) -/ ring
  simp only [e]; refine ⟨I.integral_prod_right,(integral_integral_swap I).symm.trans ?_⟩
  --> ⊢ ∫ (x : X) (y : Space), h x.1 * (h x.2 * (w * (gv t y x.1 * gv r y x.2 * gv s (z • ev 2) y))) = H.k (ma s z t r w).K
  rw [kd]; congr 1; ext ⟨x,y⟩; simp only [integral_const_mul]; congr 2
  --> x y : Space  ⊢ w * ∫ (a : Space), gv t a x * gv r a y * gv s (z • ev 2) a = (ma s z t r w).K (x, y)
  rw [(mao a b c z w).e,(mao a b c z w).fac]; congr 1
  --> ⊢ … = gv (ma s z t r w).A ((ma s z t r w).p • ev 2) x * gv ((ma s z t r w).D / (ma s z t r w).A) ((ma s z t r w).q • ev 2 + ((ma s z t r w).c / (ma s z t r w).A) • (x - (ma s z t r w).p • ev 2)) y
  simp only [gvs t _ x,gvs r _ y,mul_comm _ (gv s _ _),← mul_assoc,gvm a b]; simp only [mul_assoc,integral_const_mul]
  --> ⊢ gv (s + t) (z • ev 2) x * ∫ (a : Space), gv (s * t / (s + t)) ((s + t)⁻¹ • (t • z • ev 2 + s • x)) a * gv r y a = …
  rw [gvc (by positivity) c]; simp only [ma,At.D]; congr 2
  --> ⊢ s * t / (s + t) + r = ((s + t) * (s + r) - s * s) / (s + t)
  · field_simp; /-> ⊢ s * t + (s + t) * r = (s + t) * (s + r) - s ^ 2 -/ ring
  --> ⊢ (s + t)⁻¹ • (t • z • ev 2 + s • x) = z • ev 2 + (s / (s + t)) • (x - z • ev 2)
  · ext; simp; field_simp; /-> i✝ : Fin 3  ⊢ t * z * (ev 2).ofLp i✝ + s * x.ofLp i✝ = (s + t) * z * (ev 2).ofLp i✝ + s * (x.ofLp i✝ - z * (ev 2).ofLp i✝) -/ ring
end Hb
def Os.near (l g : Os) (M : Mt) := l.dot l ≤ 9 ∧ g.dot g-2*g.dot (l.ht M)+(l.ht M).dot (l.ht M) ≤ 0.000000009
def OE (U l1 l2 : Vc) (a m : ℝ) := ∀ f : Vc, f∈Sm → HasCompactSupport f → ∫ x, U x*f x^2 ≤ a*k1 f+m*‖f‖^2+1.0003*(⟪f,l1⟫^2+⟪f,l2⟫^2)
lemma cert {U l1 l2 g1 g2 : Os} {M : Mt} {a m e : ℝ} {Y : Kr} (o : U.ok) (p : M.po) (ha : 0 ≤ a) (hm : 0 ≤ m) (j : M.sj a m)
    (o1 : l1.ok) (o2 : l2.ok) (o3 : g1.ok) (o4 : g2.ok) (n1 : l1.near g1 M) (n2 : l2.near g2 M) (w : ∀ i<U.n, 0 ≤ U.w i)
    (sup : ∑ i∈range U.n, U.w i*gs (π*U.s i) 0 ≤ 200000) (y : st Y=Y) (e1 : e ≤ 0.1)
    (b : ‖sy (mL U M).K-tn g1.V g1.V-tn g2.V g2.V-(2:ℝ)•Y+ml Y Y‖ ≤ e) : OE U.V l1.V l2.V ((1.00034+e)*a) ((1.00034+e)*m) := by
  intro f s c
  --> f : Vc;  s : f ∈ Sm;  c : HasCompactSupport ⇑f
  --> ⊢ ∫ (x : Space), U.V x * f x ^ 2 ≤ (1.00034 + e) * a * k1 f + (1.00034 + e) * m * ‖f‖ ^ 2 + 1.0003 * (⟪f, l1.V⟫ ^ 2 + ⟪f, l2.V⟫ ^ 2)
  obtain ⟨h,H,B,E⟩ := exh p ha hm j s c
  --> h : Space → ℝ;  H : Hb h;  B : ∫ (x : Space), h x ^ 2 ≤ a * k1 f + m * ‖f‖ ^ 2
  --> E : ∀ (x : Space), f x = ∑ k ∈ range M.n, M.w k * Pt (M.t k) h x + 1e-7 * h x
  have e0 := (norm_nonneg _).trans b
  --> e0 : 0 ≤ e
  have h0 : 0 ≤ ∫ x, h x^2 := by positivity
  have N {l g : Os} (o : l.ok) (q : g.ok) (n : l.near g M) : H.v g.V^2 ≤ 1.0001*⟪f,l.V⟫^2+1e-4*∫ x, h x^2 := by
    have := ((HasI.sum fun i a => HasI.sum fun k b => (H.p1 (o i a) (p k b).1 (l.z i)).cm (l.w i*M.w k)).add (HasI.cm ⟨H.d1 l.V,rfl⟩ 1e-7)).2
    --> this : ∫ (x : Space), (fun x => ∑ i ∈ range l.n, ∑ i_1 ∈ range M.n, l.w i * M.w i_1 * (gv (l.s i) (l.z i • ev 2) x * Pt (M.t i_1) h x) + 1e-7 * (h x * l.V x)) x = ∑ i ∈ range l.n, ∑ i_1 ∈ range M.n, l.w i * M.w i_1 * H.v (gV (l.s i + M.t i_1) (l.z i)) + 1e-7 * ∫ (x : Space), h x * l.V x
    have A : ⟪f,l.V⟫=H.v (l.ht M).V+1e-7*H.v l.V := by
      rw [ipd]; refine Eq.trans ?_ (this.trans ?_)
      --> ⊢ ∫ (x : Space), f x * l.V x = ∫ (x : Space), (fun x => ∑ i ∈ range l.n, ∑ i_1 ∈ range M.n, l.w i * M.w i_1 * (gv (l.s i) (l.z i • ev 2) x * Pt (M.t i_1) h x) + 1e-7 * (h x * l.V x)) x
      · congr 1; ext x; rw [E,add_mul]; congr 1
        --> x : Space  ⊢ (∑ k ∈ range M.n, M.w k * Pt (M.t k) h x) * l.V x = …
        · rw [Os.ne o,mul_comm,sum_mul_sum]; /-> ⊢ ∑ i ∈ range l.n, ∑ j ∈ range M.n, l.w i * gv (l.s i) (l.z i • ev 2) x * (M.w j * Pt (M.t j) h x) = … -/ exact sc fun _ _ => sc fun _ _ => by ring
        --> x : Space  ⊢ 1e-7 * h x * l.V x = 1e-7 * (h x * l.V x)
        · ring
      --> ⊢ ∑ i ∈ range l.n, ∑ i_1 ∈ range M.n, l.w i * M.w i_1 * H.v (gV (l.s i + M.t i_1) (l.z i)) + 1e-7 * ∫ (x : Space), h x * l.V x = H.v (l.ht M).V + 1e-7 * H.v l.V
      · congr 1; rw [← sg]; /-> ⊢ ∑ i ∈ range (l.n * M.n), l.w (i / M.n) * M.w (i % M.n) * H.v (gV (l.s (i / M.n) + M.t (i % M.n)) (l.z (i / M.n))) = H.v (l.ht M).V -/ simp [Os.V,Os.ht]
    have a := H.vb l.V; have b := H.vb (g.V-(l.ht M).V)
    --> ha : 0 ≤ a✝;  j : M.sj a✝ m;  B : ∫ (x : Space), h x ^ 2 ≤ a✝ * k1 f + m * ‖f‖ ^ 2
    --> a : H.v l.V ^ 2 ≤ ‖l.V‖ ^ 2 * ∫ (x : Space), h x ^ 2
    --> b : H.v (g.V - (l.ht M).V) ^ 2 ≤ ‖g.V - (l.ht M).V‖ ^ 2 * ∫ (x : Space), h x ^ 2
    rw [norm_sub_sq_real,map_sub] at b
    --> b : (H.v g.V - H.v (l.ht M).V) ^ 2 ≤ (‖g.V‖ ^ 2 - 2 * ⟪g.V, (l.ht M).V⟫ + ‖(l.ht M).V‖ ^ 2) * ∫ (x : Space), h x ^ 2
    simp only [← real_inner_self_eq_norm_sq,Os.ip,o,q,o.ht p] at a b
    --> a : H.v l.V ^ 2 ≤ l.dot l * ∫ (x : Space), h x ^ 2
    --> b : (H.v g.V - H.v (l.ht M).V) ^ 2 ≤ (g.dot g - 2 * g.dot (l.ht M) + (l.ht M).dot (l.ht M)) * ∫ (x : Space), h x ^ 2
    grw [n.1] at a; grw [n.2] at b
    --> a : H.v l.V ^ 2 ≤ 9 * ∫ (x : Space), h x ^ 2
    --> b : (H.v g.V - H.v (l.ht M).V) ^ 2 ≤ 9e-9 * ∫ (x : Space), h x ^ 2
    rw [A]; generalize H.v g.V=x at *; generalize H.v l.V=z at *; generalize H.v (l.ht M).V=y at *
    --> x z : ℝ;  a : z ^ 2 ≤ 9 * ∫ (x : Space), h x ^ 2;  y : ℝ
    --> b : (x - y) ^ 2 ≤ 9e-9 * ∫ (x : Space), h x ^ 2;  A : ⟪f, l.V⟫ = y + 1e-7 * z
    --> ⊢ x ^ 2 ≤ 1.0001 * (y + 1e-7 * z) ^ 2 + 1e-4 * ∫ (x : Space), h x ^ 2
    linarith [sq_nonneg (y+1e-7*z-10000*(x-y-1e-7*z)),sq_nonneg (x-y+1e-5*z)]
  have T := H.tr (K:=(mL U M).K-tn g1.V g1.V-tn g2.V g2.V) (C:=1+e) (by positivity) fun v => by
    --> v : Vc  ⊢ ⟪(mL U M).K - (tn g1.V) g1.V - (tn g2.V) g2.V, (tn v) v⟫ ≤ (1 + e) * ‖v‖ ^ 2
    have := (real_inner_le_norm _ (tn v v)).trans (mul_le_mul_of_nonneg_right b (norm_nonneg _))
    --> this : ⟪sy (mL U M).K - (tn g1.V) g1.V - (tn g2.V) g2.V - 2 • Y + (ml Y) Y, (tn v) v⟫ ≤ e * ‖(tn v) v‖
    simp only [inner_add_left,inner_sub_left,real_inner_smul_left,syi _ (sttn v v),tnn] at this ⊢
    --> this : ⟪(mL U M).K, (tn v) v⟫ - ⟪(tn g1.V) g1.V, (tn v) v⟫ - ⟪(tn g2.V) g2.V, (tn v) v⟫ - 2 * ⟪Y, (tn v) v⟫ + ⟪(ml Y) Y, (tn v) v⟫ ≤ e * (‖v‖ * ‖v‖)
    --> ⊢ ⟪(mL U M).K, (tn v) v⟫ - ⟪(tn g1.V) g1.V, (tn v) v⟫ - ⟪(tn g2.V) g2.V, (tn v) v⟫ ≤ (1 + e) * ‖v‖ ^ 2
    rw [real_inner_comm _ Y,real_inner_comm _ (ml Y Y),itn v,itn v,apml,apadj Y v (ap Y v),y,real_inner_self_eq_norm_sq] at this
    --> this : … - 2 * ⟪v, (ap Y) v⟫ + ‖(ap Y) v‖ ^ 2 ≤ e * (‖v‖ * ‖v‖)
    linarith [norm_sub_sq_real v (ap Y v),sq_nonneg ‖v-ap Y v‖]
  --> T : H.k ((mL U M).K - (tn g1.V) g1.V - (tn g2.V) g2.V) ≤ (1 + e) * ∫ (x : Space), h x ^ 2
  simp only [map_sub,H.kt] at T
  --> T : H.k (mL U M).K - H.v g1.V ^ 2 - H.v g2.V ^ 2 ≤ (1 + e) * ∫ (x : Space), h x ^ 2
  have I := HasI.sum fun k a => HasI.sum fun i b => HasI.sum fun j c => H.p2 (o k a) (p i b).1 (p j c).1 (U.z k) (U.w k*M.w i*M.w j)
  --> I : HasI (fun x => ∑ i ∈ range U.n, ∑ i_1 ∈ range M.n, ∑ i_2 ∈ range M.n, U.w i * M.w i_1 * M.w i_2 * (gv (U.s i) (U.z i • ev 2) x * (Pt (M.t i_1) h x * Pt (M.t i_2) h x))) (∑ i ∈ range U.n, ∑ i_1 ∈ range M.n, ∑ i_2 ∈ range M.n, H.k (ma (U.s i) (U.z i) (M.t i_1) (M.t i_2) (U.w i * M.w i_1 * M.w i_2)).K)
  simp only [← map_sum H.k,← (mLI o p).2] at I
  --> I : HasI … (H.k (mL U M).K)
  have J := (I.cm 1.0001).add (HasI.cm ⟨H.i,rfl⟩ 2.1e-5)
  --> J : HasI (fun x => 1.0001 * ∑ i ∈ range U.n, ∑ i_1 ∈ range M.n, ∑ i_2 ∈ range M.n, U.w i * M.w i_1 * M.w i_2 * (gv (U.s i) (U.z i • ev 2) x * (Pt (M.t i_1) h x * Pt (M.t i_2) h x)) + 21e-6 * h x ^ 2) (1.0001 * H.k (mL U M).K + 21e-6 * ∫ (x : Space), h x ^ 2)
  have := (integral_mono (U.V.d.mul f.d.sq).i J.1 fun x => by
    --> x : Space
    --> ⊢ U.V x * f x ^ 2 ≤ 1.0001 * ∑ i ∈ range U.n, ∑ i_1 ∈ range M.n, ∑ i_2 ∈ range M.n, U.w i * M.w i_1 * M.w i_2 * (gv (U.s i) (U.z i • ev 2) x * (Pt (M.t i_1) h x * Pt (M.t i_2) h x)) + 21e-6 * h x ^ 2
    have u0 : 0 ≤ U.V x := by rw [Os.ne o]; /-> ⊢ 0 ≤ ∑ i ∈ range U.n, U.w i * gv (U.s i) (U.z i • ev 2) x -/ exact sum_nonneg fun i a => mul_nonneg (w i (mem_range.1 a)) (gsp (mul_pos pi_pos (o i (mem_range.1 a))) _).le
    have u1 : U.V x ≤ 200000 := by
      rw [Os.ne o]; refine le_trans (sum_le_sum fun i a => ?_) sup
      --> ha : 0 ≤ a✝;  j : M.sj a✝ m;  B : ∫ (x : Space), h x ^ 2 ≤ a✝ * k1 f + m * ‖f‖ ^ 2;  i : ℕ
      --> a : i ∈ range U.n  ⊢ U.w i * gv (U.s i) (U.z i • ev 2) x ≤ U.w i * gs (π * U.s i) 0
      have := w i (mem_range.1 a); have := o i (mem_range.1 a); unfold gv gs; gcongr; /-> this✝ : 0 ≤ U.w i;  this : 0 < U.s i  ⊢ 0 ≤ ‖x - U.z i • ev 2‖ ^ 2 / U.s i -/ positivity
    refine le_trans (b:=1.0001*(U.V x*(∑ k∈range M.n, M.w k*Pt (M.t k) h x)^2)+2.1e-5*h x^2) ?_ (le_of_eq ?_)
    --> ⊢ U.V x * f x ^ 2 ≤ 1.0001 * (U.V x * (∑ k ∈ range M.n, M.w k * Pt (M.t k) h x) ^ 2) + 21e-6 * h x ^ 2
    · simp only [E x]; generalize (∑ k∈range M.n, M.w k*Pt (M.t k) h x)=y
      --> y : ℝ  ⊢ U.V x * (y + 1e-7 * h x) ^ 2 ≤ 1.0001 * (U.V x * y ^ 2) + 21e-6 * h x ^ 2
      linarith [mul_nonneg u0 (sq_nonneg (y-1e-3*h x)),mul_le_mul_of_nonneg_right u1 (sq_nonneg (h x)),sq_nonneg (h x)]
    --> ⊢ 1.0001 * (U.V x * (∑ k ∈ range M.n, M.w k * Pt (M.t k) h x) ^ 2) + 21e-6 * h x ^ 2 = …
    · beta_reduce; congr 2; rw [Os.ne o,pow_two,sum_mul_sum (range M.n),sum_mul]; simp only [mul_sum]; exact sc fun _ _ => sc fun _ _ => sc fun _ _ => by ring).trans J.2.le
  --> this : ∫ (x : Space), U.V x * f x ^ 2 ≤ 1.0001 * H.k (mL U M).K + 21e-6 * ∫ (x : Space), h x ^ 2
  linarith [N o1 o3 n1,N o2 o4 n2,mul_le_mul_of_nonneg_left B e0,mul_le_mul_of_nonneg_right e1 h0,sq_nonneg ⟪f,l1.V⟫,sq_nonneg ⟪f,l2.V⟫]
def Mt.U (M : Mt) : Os := ⟨3*M.n,fun i => M.t (i%M.n),fun i => cz (i/M.n),fun i => -cq (i/M.n)*M.w (i%M.n)⟩
def Mt.u (M : Mt) (r : ℝ) := ∑ k∈range M.n, M.w k*gs (π*M.t k) (r^2/M.t k)
def Mt.uj (M : Mt) := 10 ≤ xg ng ∧ ∀ i<ng, xg (i+1) ≤ (M.u (xg (i+1))+0.1)*xg i^2+0.00002
lemma Mt.po.U {M : Mt} (p : M.po) : M.U.ok := fun _ a => (p _ (dm a).2).1
lemma Mt.po.ub {M : Mt} (p : M.po) (j : M.uj) {r} (h : 0 ≤ r) (e : ℝ) : e*e/r ≤ (M.u r+0.1)*e^2+2e-5*(e/r)^2 := by
  have u (r) : 0 ≤ M.u r := sum_nonneg fun i a => mul_nonneg (p i (mem_range.1 a)).2 (gsp (mul_pos pi_pos (p i (mem_range.1 a)).1) _).le
  have := u r
  --> this : 0 ≤ M.u r
  have b : r ≤ (M.u r+0.1)*r^2+2e-5 := by
    rcases gx h with a|⟨i,a,b,c⟩
    --> a : xg ng ≤ r
    · nlinarith [j.1.trans a,mul_nonneg this (sq_nonneg r)]
    --> i : ℕ;  a : i < ng;  b : xg i ≤ r;  c : r ≤ xg (i + 1)
    · have := xg0 i; refine (c.trans (j.2 i a)).trans ?_; gcongr; refine sum_le_sum fun k a => ?_
      --> this : 0 ≤ xg i;  k : ℕ;  a : k ∈ range M.n
      --> ⊢ M.w k * gs (π * M.t k) (xg (i + 1) ^ 2 / M.t k) ≤ M.w k * gs (π * M.t k) (r ^ 2 / M.t k)
      obtain ⟨_,_⟩ := p k (mem_range.1 a); unfold gs; /-> left✝ : 0 < M.t k;  right✝ : 0 ≤ M.w k  ⊢ M.w k * (rexp (-(xg (i + 1) ^ 2 / M.t k)) / (π * M.t k * √(π * M.t k))) ≤ M.w k * (rexp (-(r ^ 2 / M.t k)) / (π * M.t k * √(π * M.t k))) -/ gcongr
  rcases h.eq_or_lt with rfl|h
  --> h : 0 ≤ 0;  this : 0 ≤ M.u 0;  b : 0 ≤ (M.u 0 + 0.1) * 0 ^ 2 + 2e-5
  --> ⊢ e * e / 0 ≤ (M.u 0 + 0.1) * e ^ 2 + 2e-5 * (e / 0) ^ 2
  · simp; /-> ⊢ 0 ≤ (M.u 0 + 0.1) * e ^ 2 -/ positivity
  --> h : 0 < r
  · field_simp; /-> ⊢ e ^ 2 * r ≤ e ^ 2 * (r ^ 2 * (M.u r + 0.1) + 2e-5) -/ nlinarith [mul_le_mul_of_nonneg_left b (sq_nonneg e)]
lemma half {M : Mt} (p : M.po) (j : M.uj) {l1 l2 a m} (O : OE M.U.V l1 l2 a m) {e : Kr} (s : e∈Sm) (c : HasCompactSupport e) :
    -∑ a∈range 3, cq a*pot (ch (a+3)) e e ≤ a/2*∑ i, ‖Dv (0,ev i) e‖^2+(m+0.6)*‖e‖^2+1.0003*(‖ap e l1‖^2+‖ap e l2‖^2)+96e-5*kin e e := by
  have D : Dec fun x : X => e x^2*M.U.V x.2 := e.d.sq.two M.U.V.d id _ continuous_id continuous_snd (by simp)
  have R (e : Kr) : HasI (fun x => ‖row e x‖^2) (‖e‖^2) := by simp only [nsq]; /-> ⊢ HasI (fun x => ∫ (x_1 : Space), (row e x) x_1 ^ 2) (∫ (x : X), e x ^ 2) -/ exact ⟨e.d.sq.int.i,(fub e.d.sq).symm⟩
  have V (l) : HasI (fun x => ⟪row e x,l⟫^2) (‖ap e l‖^2) := ⟨(ap e l).d.sq.i,(nsq (ap e l)).symm⟩
  have Q (i) := R (Dv (0,ev i) e)
  --> Q : ∀ (i : Fin 3), HasI (fun x => ‖row ((Dv (0, ev i)) e) x‖ ^ 2) (‖(Dv (0, ev i)) e‖ ^ 2)
  have J := (((((Q 0).add (Q 1)).add (Q 2)).cm (a/2)).add ((R e).cm m)).add (((V l1).add (V l2)).cm 1.0003)
  --> J : HasI (fun x => a / 2 * (‖row ((Dv (0, ev 0)) e) x‖ ^ 2 + ‖row ((Dv (0, ev 1)) e) x‖ ^ 2 + ‖row ((Dv (0, ev 2)) e) x‖ ^ 2) + m * ‖row e x‖ ^ 2 + 1.0003 * (⟪row e x, l1⟫ ^ 2 + ⟪row e x, l2⟫ ^ 2)) (a / 2 * (‖(Dv (0, ev 0)) e‖ ^ 2 + ‖(Dv (0, ev 1)) e‖ ^ 2 + ‖(Dv (0, ev 2)) e‖ ^ 2) + m * ‖e‖ ^ 2 + 1.0003 * (‖(ap e) l1‖ ^ 2 + ‖(ap e) l2‖ ^ 2))
  have A := ((fub D).trans_le (integral_mono D.int.i J.1 fun x => by
    --> x : Space
    --> ⊢ ∫ (y : Space), e (x, y) ^ 2 * M.U.V (x, y).2 ≤ a / 2 * (‖row ((Dv (0, ev 0)) e) x‖ ^ 2 + ‖row ((Dv (0, ev 1)) e) x‖ ^ 2 + ‖row ((Dv (0, ev 2)) e) x‖ ^ 2) + m * ‖row e x‖ ^ 2 + 1.0003 * (⟪row e x, l1⟫ ^ 2 + ⟪row e x, l2⟫ ^ 2)
    have d (y v) : fderiv ℝ (row e x) y v=fderiv ℝ e (x,y) (0,v) := congrArg (· v) ((dif s (x,y)).hasFDerivAt.comp y (hasFDerivAt_prodMk_right x y)).fderiv
    have r : row e x∈Sm := ⟨s.1.comp (contDiff_prodMk_right x),fun v => by simp only [d]; /-> v : Space  ⊢ Dec fun x_1 => (fderiv ℝ ⇑e (x, x_1)) (0, v) -/ exact (s.2 _).sl x⟩
    have d (v) : Dv v (row e x)=row (Dv (0,v) e) x := by ext; /-> ⊢ ((Dv v) (row e x)) x✝ = (row ((Dv (0, v)) e) x) x✝ -/ rw [Dva r,d,rowa,Dva s]
    have := O _ r (c.comp_isClosedEmbedding (g:=fun y => (x,y)) (Isometry.isClosedEmbedding fun a b => by simp [Prod.edist_eq]))
    --> this : ∫ (x_1 : Space), M.U.V x_1 * (row e x) x_1 ^ 2 ≤ a * k1 (row e x) + m * ‖row e x‖ ^ 2 + 1.0003 * (⟪row e x, l1⟫ ^ 2 + ⟪row e x, l2⟫ ^ 2)
    simp only [k1,d,Fin.sum_univ_three,rowa,mul_comm (M.U.V _)] at this ⊢; linarith)).trans J.2.le
  --> A : ∫ (x : X), e x ^ 2 * M.U.V x.2 ≤ a / 2 * (‖(Dv (0, ev 0)) e‖ ^ 2 + ‖(Dv (0, ev 1)) e‖ ^ 2 + ‖(Dv (0, ev 2)) e‖ ^ 2) + m * ‖e‖ ^ 2 + 1.0003 * (‖(ap e) l1‖ ^ 2 + ‖(ap e) l2‖ ^ 2)
  have H (a) := hardy s (cho a)
  --> H : ∀ (a : ℕ), Integrable (fun x => (e x / (ch a).r x) ^ 2) volume ∧ ∫ (x : X), (e x / (ch a).r x) ^ 2 ≤ 8 * (kin e) e
  have I (a) (z : ℝ) := ((poti s (cho a) e.d).sub ((H a).1.const_mul 2e-5)).const_mul z
  --> I : ∀ (a : ℕ) (z : ℝ), Integrable (fun x => z * ((fun x => e x * e x / (ch a).r x) - fun x => 2e-5 * (e x / (ch a).r x) ^ 2) x) volume
  have B := integral_mono (((I 3 3).add (I 4 2)).add (I 5 1)) (D.add (e.d.sq.cm 0.6)).i fun x => by
    --> x : X
    --> ⊢ (((fun x => 3 * ((fun x => e x * e x / (ch 3).r x) - fun x => 2e-5 * (e x / (ch 3).r x) ^ 2) x) + fun x => 2 * ((fun x => e x * e x / (ch 4).r x) - fun x => 2e-5 * (e x / (ch 4).r x) ^ 2) x) + fun x => 1 * ((fun x => e x * e x / (ch 5).r x) - fun x => 2e-5 * (e x / (ch 5).r x) ^ 2) x) x ≤ e x ^ 2 * M.U.V x.2 + 0.6 * e x ^ 2
    have : M.U.V x.2=∑ a∈range 3, -cq a*M.u ((ch (a+3)).r x) := by
      rw [Os.ne p.U]; refine (sg 3 M.n fun a k => -cq a*M.w k*gv (M.t k) (cz a•ev 2) x.2).trans (sc fun a h => ?_)
      --> O : OE M.U.V l1 l2 a✝ m
      --> J : HasI (fun x => a✝ / 2 * … + m * ‖row e x‖ ^ 2 + …) (a✝ / 2 * … + m * ‖e‖ ^ 2 + …)
      --> A : ∫ (x : X), e x ^ 2 * M.U.V x.2 ≤ a✝ / 2 * … + m * ‖e‖ ^ 2 + …;  a : ℕ;  h : a < 3
      --> ⊢ ∑ j ∈ range M.n, -cq a * M.w j * gv (M.t j) (cz a • ev 2) x.2 = -cq a * M.u ((ch (a + 3)).r x)
      have : (ch (a+3)).r x=‖x.2-cz a•ev 2‖ := by interval_cases a <;> simp [ch,cl,cm,cz,Ch.r,Ch.v]
      simp only [this,Mt.u,mul_sum,gv,mul_assoc]
    have b (a) := p.ub j (r:=(ch a).r x) (norm_nonneg _) (e x)
    --> b : ∀ (a : ℕ), e x * e x / (ch a).r x ≤ (M.u ((ch a).r x) + 0.1) * e x ^ 2 + 2e-5 * (e x / (ch a).r x) ^ 2
    simp [this,sum_range_succ,cq]; /-> ⊢ 3 * (e x * e x / (ch 3).r x - 2e-5 * (e x / (ch 3).r x) ^ 2) + 2 * (e x * e x / (ch 4).r x - 2e-5 * (e x / (ch 4).r x) ^ 2) + (e x * e x / (ch 5).r x - 2e-5 * (e x / (ch 5).r x) ^ 2) ≤ e x ^ 2 * (M.u ((ch 5).r x) + (2 * M.u ((ch 4).r x) + 3 * M.u ((ch 3).r x))) + 0.6 * e x ^ 2 -/ linarith [b 3,b 4,b 5]
  --> B : ∫ (x : X), (((fun x => 3 * ((fun x => e x * e x / (ch 3).r x) - fun x => 2e-5 * (e x / (ch 3).r x) ^ 2) x) + fun x => 2 * ((fun x => e x * e x / (ch 4).r x) - fun x => 2e-5 * (e x / (ch 4).r x) ^ 2) x) + fun x => 1 * ((fun x => e x * e x / (ch 5).r x) - fun x => 2e-5 * (e x / (ch 5).r x) ^ 2) x) x ≤ ∫ (x : X), e x ^ 2 * M.U.V x.2 + 0.6 * e x ^ 2
  rw [integral_add' ((I 3 3).add (I 4 2)) (I 5 1),integral_add' (I 3 3) (I 4 2),integral_add D.i (e.d.sq.cm _).i] at B
  --> B : ((∫ (a : X), 3 * … a) + ∫ (a : X), 2 * … a) + ∫ (a : X), 1 * … a ≤ (∫ (a : X), e a ^ 2 * M.U.V a.2) + ∫ (a : X), 0.6 * e a ^ 2
  simp only [integral_const_mul,integral_sub' (poti s (cho _) e.d) ((H _).1.const_mul 2e-5),← nsq,← potd s (cho _)] at B
  --> B : 3 * (((pot (ch 3)) e) e - 2e-5 * ∫ (a : X), (e a / (ch 3).r a) ^ 2) + 2 * (((pot (ch 4)) e) e - 2e-5 * ∫ (a : X), (e a / (ch 4).r a) ^ 2) + 1 * (((pot (ch 5)) e) e - 2e-5 * ∫ (a : X), (e a / (ch 5).r a) ^ 2) ≤ (∫ (a : X), e a ^ 2 * M.U.V a.2) + 0.6 * ‖e‖ ^ 2
  simp [sum_range_succ,cq,Fin.sum_univ_three]; /-> ⊢ ((pot (ch 5)) e) e + (2 * ((pot (ch 4)) e) e + 3 * ((pot (ch 3)) e) e) ≤ a / 2 * (‖(Dv (0, ev 0)) e‖ ^ 2 + ‖(Dv (0, ev 1)) e‖ ^ 2 + ‖(Dv (0, ev 2)) e‖ ^ 2) + (m + 0.6) * ‖e‖ ^ 2 + … + 96e-5 * (kin e) e -/ linarith [(H 3).2,(H 4).2,(H 5).2]
lemma itn' (u v f) : ⟪f,tn u v⟫=⟪u,ap f v⟫ := by rw [real_inner_comm,itn]
lemma apn (f v) : ‖ap f v‖ ≤ ‖f‖*‖v‖ := by
  have := real_inner_le_norm (tn (ap f v) v) f; rw [itn,tnn,real_inner_self_eq_norm_sq] at this
  --> this : ‖(ap f) v‖ ^ 2 ≤ ‖(ap f) v‖ * ‖v‖ * ‖f‖
  by_contra h; /-> h : ¬‖(ap f) v‖ ≤ ‖f‖ * ‖v‖  ⊢ False -/ nlinarith [mul_nonneg (norm_nonneg f) (norm_nonneg v)]
def sgm (u : Vc) (e : Kr) := ‖ap e u‖^2+‖ap (st e) u‖^2
def Coer (E : ℝ) (u : Vc) (t a b : ℝ) := ∀ e∈Sm, t*(kin e e+‖e‖^2)+a*sgm u e+b*(‖e‖^2-sgm u e)-30*⟪u,ap e u⟫^2 ≤ hq E e e
lemma bess {u : Vc} (h : ⟪u,u⟫=1) (e : Kr) : ‖e-tn (ap e u) u-tn u (ap (st e) u)+⟪u,ap e u⟫•tn u u‖^2=‖e‖^2-sgm u e+⟪u,ap e u⟫^2 := by
  simp only [sgm,← real_inner_self_eq_norm_sq,inner_add_left,inner_sub_left,inner_add_right,inner_sub_right,real_inner_smul_left,real_inner_smul_right,itn,itn',aptn,h,apadj e u (ap _ _),real_inner_comm u,← apadj e u u]; ring
def qf (p q r x y : ℝ) := 1.0003*((p*x+q*y)^2+(r*y)^2)
lemma coer {M : Mt} (po : M.po) (j : M.uj) {u w : Vc} {p q r a m E t al be G : ℝ} (O : OE M.U.V (p•u+q•w) (r•w) a m)
    (uu : ⟪u,u⟫=1) (ww : ⟪w,w⟫=1) (uw : ⟪u,w⟫=0) (ht : t+a+192e-5 ≤ 1) (hG : G+t+2*m+1.2+E ≤ 0) (hb : be ≤ G)
    (H1 : ∀ x y, qf p q r x y ≤ (G-al)*x^2+(G-be)*y^2)
    (H2 : ∀ a b c d, ∃ x y z : ℝ, qf p q r a b+qf p q r c d+qf p q r a c+qf p q r b d+al*(2*a^2+b^2+c^2)+be*(d^2-a^2)+⟪mr (ch 6) (x•tn u w+y•tn w u+z•tn w w),x•tn u w+y•tn w u+z•tn w w⟫ ≤ 30*a^2+G*(a^2+b^2+c^2+d^2)+2*(x*b+y*c+z*d)) : Coer E u t al be := by
  have C : Continuous fun e : Kr => ap e u := AddMonoidHomClass.continuous_of_bound (ap.flip u) ‖u‖ fun e => (apn e u).trans_eq (mul_comm _ _)
  have C2 : Continuous (sgm u) := (C.norm.pow 2).add ((C.comp (AddMonoidHomClass.continuous_of_bound st 1 (by simp))).norm.pow 2)
  have C3 : Continuous fun x : Kr×ℝ×ℝ => ⟪u,ap x.1 u⟫ := continuous_const.inner (C.comp continuous_fst)
  refine fun e s => dens2 E s (fun x => t*(x.2.1+‖x.1‖^2)+al*sgm u x.1+be*(‖x.1‖^2-sgm u x.1)-30*⟪u,ap x.1 u⟫^2 ≤ x.2.2) (isClosed_le (.sub (by fun_prop) ((C3.pow 2).const_mul 30)) (by fun_prop)) fun e s c => ?_
  --> e✝ : DS X;  s✝ : e✝ ∈ Sm;  e : Kr;  s : e ∈ Sm;  c : HasCompactSupport ⇑e
  --> ⊢ t * ((e, (kin e) e, ((hq E) e) e).2.1 + ‖(e, (kin e) e, ((hq E) e) e).1‖ ^ 2) + al * sgm u (e, (kin e) e, ((hq E) e) e).1 + be * (‖(e, (kin e) e, ((hq E) e) e).1‖ ^ 2 - sgm u (e, (kin e) e, ((hq E) e) e).1) - 30 * ⟪u, (ap (e, (kin e) e, ((hq E) e) e).1) u⟫ ^ 2 ≤ (e, (kin e) e, ((hq E) e) e).2.2
  have wu : ⟪w,u⟫=0 := by rwa [real_inner_comm]
  have A := half po j O s c
  --> A : -∑ a ∈ range 3, cq a * ((pot (ch (a + 3))) e) e ≤ a / 2 * ∑ i, ‖(Dv (0, ev i)) e‖ ^ 2 + (m + 0.6) * ‖e‖ ^ 2 + 1.0003 * (‖(ap e) (p • u + q • w)‖ ^ 2 + ‖(ap e) (r • w)‖ ^ 2) + 96e-5 * (kin e) e
  have B := half po j O (stS s) (c.comp_homeomorph (.prodComm _ _))
  --> B : -∑ a ∈ range 3, cq a * ((pot (ch (a + 3))) (st e)) (st e) ≤ a / 2 * ∑ i, ‖(Dv (0, ev i)) (st e)‖ ^ 2 + (m + 0.6) * ‖st e‖ ^ 2 + 1.0003 * (‖(ap (st e)) (p • u + q • w)‖ ^ 2 + ‖(ap (st e)) (r • w)‖ ^ 2) + 96e-5 * (kin (st e)) (st e)
  have ks : kin (st e) (st e)=kin e e := by simp only [kind,Dst s,sti,stst,add_comm]
  simp only [Dst s,stn,ks] at B
  --> B : … ≤ a / 2 * ∑ x, ‖(Dv (ev x, 0)) e‖ ^ 2 + (m + 0.6) * ‖e‖ ^ 2 + … + 96e-5 * (kin e) e
  have K := congrArg (a*·) (kind e e); simp only [real_inner_self_eq_norm_sq,sum_add_distrib] at K
  --> K : a * (kin e) e = a * (1 / 2 * (∑ x, ‖(Dv (ev x, 0)) e‖ ^ 2 + ∑ x, ‖(Dv (0, ev x)) e‖ ^ 2))
  have V (x y : Vc) : 1.0003*(‖p•x+q•y‖^2+‖r•y‖^2) ≤ (G-al)*‖x‖^2+(G-be)*‖y‖^2 := by
    have := integral_mono (((p•x+q•y).d.sq.add (r•y).d.sq).cm 1.0003).i ((x.d.sq.cm (G-al)).add (y.d.sq.cm (G-be))).i fun z => H1 (x z) (y z)
    --> this : ∫ (x_1 : Space), 1.0003 * ((p • x + q • y) x_1 ^ 2 + (r • y) x_1 ^ 2) ≤ ∫ (x_1 : Space), (G - al) * x x_1 ^ 2 + (G - be) * y x_1 ^ 2
    rwa [integral_const_mul,integral_add (DS.d _).sq.i (DS.d _).sq.i,integral_add (x.d.sq.cm _).i (y.d.sq.cm _).i,integral_const_mul,integral_const_mul,← nsq,← nsq,← nsq,← nsq] at this
  have W (x y : Vc) := V (x-⟪u,x⟫•u-⟪w,x⟫•w) (y-⟪u,y⟫•u-⟪w,y⟫•w)
  --> W : ∀ (x y : Vc), 1.0003 * (‖p • (x - ⟪u, x⟫ • u - ⟪w, x⟫ • w) + q • (y - ⟪u, y⟫ • u - ⟪w, y⟫ • w)‖ ^ 2 + ‖r • (y - ⟪u, y⟫ • u - ⟪w, y⟫ • w)‖ ^ 2) ≤ (G - al) * ‖x - ⟪u, x⟫ • u - ⟪w, x⟫ • w‖ ^ 2 + (G - be) * ‖y - ⟪u, y⟫ • u - ⟪w, y⟫ • w‖ ^ 2
  have W1 := W (ap e u) (ap e w); have W2 := W (ap (st e) u) (ap (st e) w)
  --> W1 : 1.0003 * (‖p • ((ap e) u - ⟪u, (ap e) u⟫ • u - ⟪w, (ap e) u⟫ • w) + q • ((ap e) w - ⟪u, (ap e) w⟫ • u - ⟪w, (ap e) w⟫ • w)‖ ^ 2 + ‖r • ((ap e) w - ⟪u, (ap e) w⟫ • u - ⟪w, (ap e) w⟫ • w)‖ ^ 2) ≤ (G - al) * ‖(ap e) u - ⟪u, (ap e) u⟫ • u - ⟪w, (ap e) u⟫ • w‖ ^ 2 + (G - be) * ‖(ap e) w - ⟪u, (ap e) w⟫ • u - ⟪w, (ap e) w⟫ • w‖ ^ 2
  --> W2 : 1.0003 * (‖p • ((ap (st e)) u - ⟪u, (ap (st e)) u⟫ • u - ⟪w, (ap (st e)) u⟫ • w) + q • ((ap (st e)) w - ⟪u, (ap (st e)) w⟫ • u - ⟪w, (ap (st e)) w⟫ • w)‖ ^ 2 + ‖r • ((ap (st e)) w - ⟪u, (ap (st e)) w⟫ • u - ⟪w, (ap (st e)) w⟫ • w)‖ ^ 2) ≤ (G - al) * ‖(ap (st e)) u - ⟪u, (ap (st e)) u⟫ • u - ⟪w, (ap (st e)) u⟫ • w‖ ^ 2 + (G - be) * ‖(ap (st e)) w - ⟪u, (ap (st e)) w⟫ • u - ⟪w, (ap (st e)) w⟫ • w‖ ^ 2
  obtain ⟨x,y,z,F⟩ := H2 ⟪u,ap e u⟫ ⟪u,ap e w⟫ ⟪w,ap e u⟫ ⟪w,ap e w⟫
  --> x y z : ℝ
  have Z := baz s (cho 6) (x•tn u w+y•tn w u+z•tn w w)
  --> Z : 2 * ⟪x • (tn u) w + y • (tn w) u + z • (tn w) w, e⟫ ≤ ((pot (ch 6)) e) e + ⟪(mr (ch 6)) (x • (tn u) w + y • (tn w) u + z • (tn w) w), x • (tn u) w + y • (tn w) u + z • (tn w) w⟫
  generalize ⟪mr (ch 6) _,_⟫=R at F Z
  --> R : ℝ;  Z : 2 * ⟪x • (tn u) w + y • (tn w) u + z • (tn w) w, e⟫ ≤ ((pot (ch 6)) e) e + R
  have L := mul_nonneg (sub_nonneg.2 hb) ((sq_nonneg _).trans_eq (bess ww (e-tn (ap e u) u-tn u (ap (st e) u)+⟪u,ap e u⟫•tn u u)))
  --> L : 0 ≤ (G - be) * (‖e - (tn ((ap e) u)) u - (tn u) ((ap (st e)) u) + ⟪u, (ap e) u⟫ • (tn u) u‖ ^ 2 - sgm w (e - (tn ((ap e) u)) u - (tn u) ((ap (st e)) u) + ⟪u, (ap e) u⟫ • (tn u) u) + ⟪w, (ap (e - (tn ((ap e) u)) u - (tn u) ((ap (st e)) u) + ⟪u, (ap e) u⟫ • (tn u) u)) w⟫ ^ 2)
  rw [bess uu] at L
  --> L : 0 ≤ (G - be) * (‖e‖ ^ 2 - sgm u e + ⟪u, (ap e) u⟫ ^ 2 - … + …)
  have T1 := mul_le_mul_of_nonneg_right ht (kin0 e); have T2 := mul_le_mul_of_nonneg_right hG (sq_nonneg ‖e‖)
  --> T1 : (t + a + 192e-5) * (kin e) e ≤ 1 * (kin e) e
  --> T2 : (G + t + 2 * m + 1.2 + E) * ‖e‖ ^ 2 ≤ 0 * ‖e‖ ^ 2
  simp only [hq7 E s,real_inner_self_eq_norm_sq (F:=Kr)]
  --> ⊢ t * ((kin e) e + ‖e‖ ^ 2) + al * sgm u e + be * (‖e‖ ^ 2 - sgm u e) - 30 * ⟪u, (ap e) u⟫ ^ 2 ≤ (kin e) e + ((pot (ch 6)) e) e + ∑ a ∈ range 3, cq a * ((pot (ch (a + 3))) e) e + ∑ a ∈ range 3, cq a * ((pot (ch (a + 3))) (st e)) (st e) - E * ‖e‖ ^ 2
  simp only [qf,sgm,map_add,map_sub,map_smul,sttn,LinearMap.add_apply,LinearMap.sub_apply,LinearMap.smul_apply,aptn,← real_inner_self_eq_norm_sq (F:=Vc),inner_add_left,inner_sub_left,inner_add_right,inner_sub_right,real_inner_smul_left,real_inner_smul_right,itn,uu,ww,uw,wu,real_inner_comm u (ap _ _),real_inner_comm w (ap _ _),real_inner_comm (ap _ u) (ap _ w),← apadj e u u,← apadj e u w,← apadj e w u,← apadj e w w,mul_zero,zero_mul,mul_one,sub_zero,add_zero] at A B W1 W2 F Z L ⊢
  --> A : … ≤ … + 1.0003 * (p * (p * ⟪(ap e) u, (ap e) u⟫) + p * (q * ⟪(ap e) u, (ap e) w⟫) + (q * (p * ⟪(ap e) u, (ap e) w⟫) + q * (q * ⟪(ap e) w, (ap e) w⟫)) + r * (r * ⟪(ap e) w, (ap e) w⟫)) + 96e-5 * (kin e) e
  --> B : … ≤ … + 1.0003 * (p * (p * ⟪(ap (st e)) u, (ap (st e)) u⟫) + p * (q * ⟪(ap (st e)) u, (ap (st e)) w⟫) + (q * (p * ⟪(ap (st e)) u, (ap (st e)) w⟫) + q * (q * ⟪(ap (st e)) w, (ap (st e)) w⟫)) + r * (r * ⟪(ap (st e)) w, (ap (st e)) w⟫)) + 96e-5 * (kin e) e
  --> Z : 2 * (x * ⟪u, (ap e) w⟫ + y * ⟪w, (ap e) u⟫ + z * ⟪w, (ap e) w⟫) ≤ ((pot (ch 6)) e) e + R
  --> L : 0 ≤ (G - be) * (‖e‖ ^ 2 - (⟪(ap e) u, (ap e) u⟫ + ⟪(ap (st e)) u, (ap (st e)) u⟫) + ⟪u, (ap e) u⟫ ^ 2 - (⟪(ap e) w, (ap e) w⟫ - ⟪u, (ap e) w⟫ * ⟪u, (ap e) w⟫ - (⟪u, (ap e) w⟫ * ⟪u, (ap e) w⟫ - ⟪u, (ap e) w⟫ * ⟪u, (ap e) w⟫) + (⟪(ap (st e)) w, (ap (st e)) w⟫ - ⟪w, (ap e) u⟫ * ⟪w, (ap e) u⟫ - (⟪w, (ap e) u⟫ * ⟪w, (ap e) u⟫ - ⟪w, (ap e) u⟫ * ⟪w, (ap e) u⟫))) + ⟪w, (ap e) w⟫ ^ 2)
  --> ⊢ t * ((kin e) e + ‖e‖ ^ 2) + al * (⟪(ap e) u, (ap e) u⟫ + ⟪(ap (st e)) u, (ap (st e)) u⟫) + be * (‖e‖ ^ 2 - (⟪(ap e) u, (ap e) u⟫ + ⟪(ap (st e)) u, (ap (st e)) u⟫)) - 30 * ⟪u, (ap e) u⟫ ^ 2 ≤ …
  linarith only [A,B,W1,W2,F,Z,L,K,T1,T2]
def Weak (E : ℝ) (u : Vc) := ∀ e∈Sm, 0.02*‖e‖^2-40*⟪u,ap e u⟫^2 ≤ hq E e e
lemma Coer.weak {E u t a b} (h : Coer E u t a b) (uu : ⟪u,u⟫=1) (ht : 0.02 ≤ t) (ha : 0 ≤ a) (hb : 0 ≤ b) (hc : b ≤ 10) : Weak E u := fun e s => by
  --> ⊢ 2e-2 * ‖e‖ ^ 2 - 40 * ⟪u, (ap e) u⟫ ^ 2 ≤ ((hq E) e) e
  linarith [h e s,mul_nonneg hb ((sq_nonneg _).trans_eq (bess uu e)),mul_nonneg ha (show 0 ≤ sgm u e by unfold sgm; positivity),mul_le_mul_of_nonneg_right hc (sq_nonneg ⟪u,ap e u⟫),mul_le_mul_of_nonneg_right ht (add_nonneg (kin0 e) (sq_nonneg ‖e‖)),kin0 e]
def up (f : X → ℝ) (x : Fin 2 → Space) := f (x 0,x 1)
lemma iup (f : X → ℝ) : ∫ x, up f x=∫ x, f x := (volume_preserving_finTwoArrow Space).integral_comp' f
abbrev mol := molecule 2 1 nuclei
def eq2 := ContinuousLinearEquiv.finTwoArrow ℝ Space
lemma upS {e : Kr} (s : e∈Sm) (c : HasCompactSupport e) (n : ‖e‖=1) : mol.IsState (up e) :=
  ⟨s.1.comp eq2.contDiff,c.comp_homeomorph eq2.toHomeomorph,fun i j a b => by omega,(iup fun x => e x^2).trans (by rw [← nsq,n,one_pow])⟩
lemma dnS {p} (h : mol.IsState p) : ∃ e : Kr, e∈Sm ∧ ‖e‖=1 ∧ p=up e := by
  obtain ⟨e,s,q⟩ := ccS (h.1.comp eq2.symm.contDiff) (h.2.1.comp_homeomorph eq2.symm.toHomeomorph)
  --> e : DS (Space × Space);  s : e ∈ Sm;  q : ⇑e = p ∘ ⇑eq2.symm
  have : p=up e := by ext x; rw [q]; /-> x : Fin 2 → Space  ⊢ p x = up (p ∘ ⇑eq2.symm) x -/ exact congrArg p (eq2.symm_apply_apply x).symm
  refine ⟨e,s,?_,this⟩; subst this
  --> h : mol.IsState (up ⇑e);  q : ⇑e = up ⇑e ∘ ⇑eq2.symm  ⊢ ‖e‖ = 1
  rw [← sq_eq_sq₀ (norm_nonneg _) zero_le_one,nsq,← iup,one_pow]; /-> ⊢ ∫ (x : Fin 2 → Space), up (fun x => e x ^ 2) x = 1 -/ exact h.2.2.2
lemma upE {e : Kr} (s : e∈Sm) : mol.energy (up e)=hq (-nuclearRepulsion nuclei) e e := by
  have d (x v) : fderiv ℝ (up e) x v=Dv (v 0,v 1) e (x 0,x 1) := by rw [Dva s]; /-> ⊢ (fderiv ℝ (up ⇑e) x) v = (fderiv ℝ ⇑e (x 0, x 1)) (v 0, v 1) -/ exact congrArg (· v) (eq2.comp_right_fderiv (f:=e) (x:=x))
  have i (f : Kr) := (f.d.mul f.d).i
  --> i : ∀ (f : Kr), Integrable (fun x => f x * f x) volume
  have j (f g : Kr) := ((f.d.mul f.d).add (g.d.mul g.d)).i
  --> j : ∀ (f g : Kr), Integrable (fun x => f x * f x + g x * g x) volume
  have p (a) := (poti s (cho a) e.d).const_mul (cq a)
  --> p : ∀ (a : ℕ), Integrable (fun x => cq a * (e x * e x / (ch a).r x)) volume
  have A := (integrable_finsetSum univ fun k _ => j (Dv (ev k,0) e) (Dv (0,ev k) e)).const_mul (1/2)
  --> A : Integrable (fun x => 1 / 2 * ∑ i, (((Dv (ev i, 0)) e) x * ((Dv (ev i, 0)) e) x + ((Dv (0, ev i)) e) x * ((Dv (0, ev i)) e) x)) volume
  have B := integrable_finsetSum (range 7) fun a _ => p a
  --> B : Integrable (fun a => ∑ i ∈ range 7, cq i * (e a * e a / (ch i).r a)) volume
  simp only [hqd,kind,ipd,potd s (cho _),← integral_add (i _) (i _),← integral_const_mul]
  --> ⊢ mol.energy (up ⇑e) = ((1 / 2 * ∑ x, ∫ (a : X), ((Dv (ev x, 0)) e) a * ((Dv (ev x, 0)) e) a + ((Dv (0, ev x)) e) a * ((Dv (0, ev x)) e) a) + ∑ x ∈ range 7, ∫ (a : X), cq x * (e a * e a / (ch x).r a)) - ∫ (a : X), -nuclearRepulsion nuclei * (e a * e a)
  rw [← integral_finsetSum _ fun _ _ => j _ _,← integral_finsetSum _ fun _ _ => p _,← integral_const_mul,← integral_add' A B,← integral_sub (A.add B) ((i e).const_mul _),← iup]
  --> ⊢ mol.energy (up ⇑e) = ∫ (x : Fin 2 → Space), up (fun a => ((fun x => 1 / 2 * ∑ i, (((Dv (ev i, 0)) e) x * ((Dv (ev i, 0)) e) x + ((Dv (0, ev i)) e) x * ((Dv (0, ev i)) e) x)) + fun a => ∑ i ∈ range 7, cq i * (e a * e a / (ch i).r a)) a - …) x
  unfold Particles.energy; congr 1; ext x
  --> x : Fin 2 → Space  ⊢ kinetic mol.mass (up ⇑e) x + mol.potential x * up (⇑e) x ^ 2 = …
  have z (z : ℝ) : (!₂[0,0,z] : Space)=z•ev 2 := by ext i; /-> i : Fin 3  ⊢ !₂[0, 0, z].ofLp i = (z • ev 2).ofLp i -/ fin_cases i <;> simp [ev]
  simp only [kinetic,d,mol,molecule]; generalize nuclearRepulsion nuclei=N
  --> N : ℝ
  --> ⊢ ∑ x_1, ∑ k, ((Dv (Pi.single x_1 (EuclideanSpace.single k 1) 0, Pi.single x_1 (EuclideanSpace.single k 1) 1)) e) (x 0, x 1) ^ 2 / (2 * 1) + (coulomb nuclei x + N) * up (⇑e) x ^ 2 = up (fun a => … - -N * (e a * e a)) x
  simp only [coulomb,nuclei,z]
  --> ⊢ … + (∑ x_1, (∑ j < x_1, 1 / ‖x x_1 - x j‖ - (List.map (fun n => n.1 / ‖x x_1 - n.2‖) [(3, -0.123 • ev 2), (2, 1.58 • ev 2), (1, -2.79 • ev 2)]).sum) + N) * up (⇑e) x ^ 2 = …
  simp [up,Fin.sum_univ_three,sum_range_succ,ch,cl,cm,cz,cq,Ch.r,Ch.v,ev,show Finset.Iio (1:Fin 2)={0} from rfl,show Finset.Iio (0:Fin 2)=∅ from rfl,← sub_eq_add_neg,norm_sub_rev (x 1) (x 0)]; ring
lemma upU (e : Kr) : unpaired (up e)=4-‖ml e (st e)+ml (st e) e‖^2 := by
  have J (a b c : Kr) : ⟪e,ml a (ml b c)⟫=∫ x : X, ∫ y : X, e x*(a (x.1,y.1)*c (y.2,x.2)*b y) := by
    simp only [ipd,integral_const_mul]; congr 1; ext x; congr 1; /-> x : X  ⊢ ((ml a) ((ml b) c)) x = ∫ (a_1 : X), a (x.1, a_1.1) * c (a_1.2, x.2) * b a_1 -/ exact (itn (row a x.1) (row (st c) x.2) b).symm
  have A := J e (st e) e; have B := J (st e) e e; have C := J e e (st e)
  --> A : ⟪e, (ml e) ((ml (st e)) e)⟫ = ∫ (x : X) (y : X), e x * (e (x.1, y.1) * e (y.2, x.2) * (st e) y)
  --> B : ⟪e, (ml (st e)) ((ml e) e)⟫ = ∫ (x : X) (y : X), e x * ((st e) (x.1, y.1) * e (y.2, x.2) * e y)
  --> C : ⟪e, (ml e) ((ml e) (st e))⟫ = ∫ (x : X) (y : X), e x * (e (x.1, y.1) * (st e) (y.2, x.2) * e y)
  conv at A => rhs; enter [2,x]; rw [← isw]
  --> A : ⟪e, (ml e) ((ml (st e)) e)⟫ = ∫ (x : X) (x_1 : X), e x * (e (x.1, (x_1.2, x_1.1).1) * e ((x_1.2, x_1.1).2, x.2) * (st e) (x_1.2, x_1.1))
  have N : ‖ml e (st e)+ml (st e) e‖^2=⟪e,ml e (ml (st e) e)⟫+⟪e,ml (st e) (ml e e)⟫+(⟪e,ml e (ml e (st e))⟫+⟪e,ml e (ml (st e) e)⟫) := by
    rw [← real_inner_self_eq_norm_sq,inner_add_left,mlr,mll]; /-> ⊢ ⟪e, (ml ((ml e) (st e) + (ml (st e)) e)) (st (st e))⟫ + ⟪e, (ml (st (st e))) ((ml e) (st e) + (ml (st e)) e)⟫ = … -/ simp [inner_add_right,mlas]
  rw [N,A,B,C,unpaired]; simp only [← iup,Fin.sum_univ_two]; simp [up]
  refine congrArg₂ _ (by norm_num) (congrArg₂ _ (congrArg₂ _ ?_ ?_) (congrArg₂ _ ?_ ?_)) <;> (congr 1; ext x; congr 1; ext y; ring)
lemma hqE (E F f g) : hq E f g=hq F f g+(F-E)*⟪f,g⟫ := by simp only [hqd]; /-> ⊢ (kin f) g + ∑ a ∈ range 7, cq a * ((pot (ch a)) f) g - E * ⟪f, g⟫ = (kin f) g + ∑ a ∈ range 7, cq a * ((pot (ch a)) f) g - F * ⟪f, g⟫ + (F - E) * ⟪f, g⟫ -/ ring
def Good (E : ℝ) (u : Vc) (p c : Kr) (lo hi : ℝ) := ∀ (w : ℝ) (s : Kr), 0 ≤ w → s∈Sm → st s=s → ⟪u,ap s u⟫=1 →
  hq E s s+w*⟪s,s⟫ ≤ 1e-20 → |hq E p s+w*⟪p,s⟫| ≤ 1e-20 → |hq E c s+w*⟪c,s⟫| ≤ 1e-20 → lo*(‖s‖^2)^2 ≤ ‖ml s s‖^2 ∧ ‖ml s s‖^2 ≤ hi*(‖s‖^2)^2
lemma final {E u p c lo hi} (W : Weak E u) (un : ‖u‖=1) (ps : p∈Sm) (cs : c∈Sm) (pn : 0<‖p‖^2) (pe : hq E p p ≤ 0) (G : Good E u p c lo hi) (l0 : 0 ≤ lo) (l1 : lo ≤ 1) (h0 : 0 ≤ hi)
    {a b : ℝ} (ha : a ≤ 4-4*hi-1e-16) (hb : 4-4*lo+1e-16<b) : Claim a ∧ ¬Claim b := by
  set F := mol.groundEnergy-nuclearRepulsion nuclei with hF
  have en {e : Kr} (s : e∈Sm) (n : ‖e‖=1) (F) : mol.energy (up e)=hq F e e+F+nuclearRepulsion nuclei := by rw [upE s,hqE _ F]; simp [n]; /-> ⊢ ((hq F) e) e + (F + nuclearRepulsion nuclei) = ((hq F) e) e + F + nuclearRepulsion nuclei -/ ring
  have bd : BddBelow (mol.energy '' {p | mol.IsState p}) := ⟨-40+E+nuclearRepulsion nuclei,by
    --> ⊢ -40 + E + nuclearRepulsion nuclei ∈ lowerBounds (mol.energy '' {p | mol.IsState p})
    rintro _ ⟨q,h,rfl⟩; obtain ⟨e,s,n,rfl⟩ := dnS h
    --> e : Kr;  s : e ∈ Sm;  n : ‖e‖ = 1;  h : up ⇑e ∈ {p | mol.IsState p}
    --> ⊢ -40 + E + nuclearRepulsion nuclei ≤ mol.energy (up ⇑e)
    have := abs_real_inner_le_norm (tn u u) e; simp only [itn,tnn,un,n,mul_one,← sq_le_one_iff_abs_le_one] at this
    --> this : ⟪u, (ap e) u⟫ ^ 2 ≤ 1
    linarith [en s n E,W e s,sq_nonneg ‖e‖]⟩
  have nm {e : Kr} (s : e∈Sm) (c : HasCompactSupport e) (z : e≠0) : mol.IsState (up ⇑(‖e‖⁻¹•e)) := upS (Sm.smul_mem _ s) (c.mul_left (f:=fun _ => ‖e‖⁻¹)) (show ‖‖e‖⁻¹•e‖=1 from norm_smul_inv_norm z)
  have Q {e : Kr} (s : e∈Sm) : 0 ≤ hq F e e := dens2 F s (0 ≤ ·.2.2) (isClosed_le (by fun_prop) (by fun_prop)) fun e s c => by
    --> cs : c✝ ∈ Sm;  G : Good E u p c✝ lo hi;  e✝ : Kr;  s✝ : e✝ ∈ Sm;  e : Kr;  s : e ∈ Sm
    --> c : HasCompactSupport ⇑e  ⊢ 0 ≤ (e, (kin e) e, ((hq F) e) e).2.2
    by_cases z : e=0; /-> z : e = 0 -/ simp [z]
    --> z : ¬e = 0
    have : mol.groundEnergy ≤ _ := csInf_le bd ⟨_,nm s c z,rfl⟩
    --> this : mol.groundEnergy ≤ mol.energy (up ⇑(‖e‖⁻¹ • e))
    rw [en (Sm.smul_mem _ s) (show ‖‖e‖⁻¹•e‖=1 from norm_smul_inv_norm z) F] at this
    --> this : mol.groundEnergy ≤ ((hq F) (‖e‖⁻¹ • e)) (‖e‖⁻¹ • e) + F + nuclearRepulsion nuclei
    have : 0 ≤ hq F (‖e‖⁻¹•e) (‖e‖⁻¹•e) := by linarith
    simpa [z] using this
  have ne : (mol.energy '' {p | mol.IsState p}).Nonempty := by
    obtain ⟨a,h,t,-⟩ := dens ps
    --> ha : a✝ ≤ 4 - 4 * hi - 1e-16;  a : ℕ → DS X;  h : ∀ (n : ℕ), a n ∈ Sm ∧ HasCompactSupport ⇑(a n)
    --> t : Tendsto a atTop (𝓝 p)
    obtain ⟨n,z⟩ := (t.eventually_ne (b₂:=0) (by rintro rfl; simp at pn)).exists
    --> n : ℕ;  z : a n ≠ 0
    exact ⟨_,_,nm (h n).1 (h n).2 z,rfl⟩
  have w0 : 0 ≤ E-F := by have := Q ps; rw [hqE F E,real_inner_self_eq_norm_sq] at this; /-> this : 0 ≤ ((hq E) p) p + (E - F) * ‖p‖ ^ 2 -/ nlinarith
  have V {p : Kr} (ps : p∈Sm) : ∃ d>0, ∀ s∈Sm, hq F s s ≤ d → |hq F p s| ≤ 1e-20 := by
    have := Q ps
    --> this : 0 ≤ ((hq F) p) p
    refine ⟨1e-40/(hq F p p+1),by positivity,fun s m h => (cs0 (c:=hq F s s) this fun t => ?_).trans ?_⟩
    --> s : DS X;  m : s ∈ Sm;  h : ((hq F) s) s ≤ 1e-40 / (((hq F) p) p + 1);  t : ℝ
    --> ⊢ 2 * t * ((hq F) p) s ≤ t ^ 2 * ((hq F) p) p + ((hq F) s) s
    · have := Q (sub_mem (Sm.smul_mem t ps) m); simp [hqs F m ps] at this; /-> this : t * ((hq F) p) s ≤ t * (t * ((hq F) p) p - ((hq F) p) s) + ((hq F) s) s -/ linarith
    --> s : DS X;  m : s ∈ Sm;  h : ((hq F) s) s ≤ 1e-40 / (((hq F) p) p + 1)
    --> ⊢ √(((hq F) p) p) * √(((hq F) s) s) ≤ 1e-20
    · rw [← sqrt_mul this,sqrt_le_left (by norm_num)]; rw [le_div_iff₀ (by positivity)] at h; /-> h : ((hq F) s) s * (((hq F) p) p + 1) ≤ 1e-40  ⊢ ((hq F) p) p * ((hq F) s) s ≤ 1e-20 ^ 2 -/ linarith [Q m]
  obtain ⟨d1,p1,V1⟩ := V ps; obtain ⟨d2,p2,V2⟩ := V cs
  --> d1 : ℝ;  p1 : d1 > 0;  V1 : ∀ s ∈ Sm, ((hq F) s) s ≤ d1 → |((hq F) p) s| ≤ 1e-20;  d2 : ℝ
  --> p2 : d2 > 0;  V2 : ∀ s ∈ Sm, ((hq F) s) s ≤ d2 → |((hq F) c) s| ≤ 1e-20
  obtain ⟨d,dp,e1,e2,e3⟩ : ∃ d>0, d ≤ d1 ∧ d ≤ d2 ∧ d ≤ 1e-20 := ⟨min d1 (min d2 1e-20),by positivity,by simp,by simp,by simp⟩
  have M (q) (h : mol.IsState q) (l : mol.energy q ≤ mol.groundEnergy+d/10000) : a ≤ unpaired q ∧ unpaired q ≤ 4-4*lo+1e-16 := by
    obtain ⟨e,m,n,rfl⟩ := dnS h
    --> e : Kr;  m : e ∈ Sm;  n : ‖e‖ = 1;  h : mol.IsState (up ⇑e)
    --> l : mol.energy (up ⇑e) ≤ mol.groundEnergy + d / 10000
    --> ⊢ a ≤ unpaired (up ⇑e) ∧ unpaired (up ⇑e) ≤ 4 - 4 * lo + 1e-16
    rw [en m n F] at l; rw [upU]
    --> l : ((hq F) e) e + F + nuclearRepulsion nuclei ≤ mol.groundEnergy + d / 10000
    --> ⊢ a ≤ 4 - ‖(ml e) (st e) + (ml (st e)) e‖ ^ 2 ∧ 4 - ‖(ml e) (st e) + (ml (st e)) e‖ ^ 2 ≤ 4 - 4 * lo + 1e-16
    obtain ⟨s,t,ms,mt,ss,tt,rfl⟩ : ∃ s t : Kr, s∈Sm ∧ t∈Sm ∧ st s=s ∧ st t=-t ∧ e=s+t := ⟨sy e,e-sy e,syS m,sub_mem m (syS m),stsy _,by simp [syd]; module,by simp⟩
    --> ⊢ a ≤ 4 - ‖(ml (s + t)) (st (s + t)) + (ml (st (s + t))) (s + t)‖ ^ 2 ∧ 4 - ‖(ml (s + t)) (st (s + t)) + (ml (st (s + t))) (s + t)‖ ^ 2 ≤ 4 - 4 * lo + 1e-16
    have o1 := hqst F ms mt; have o2 := sti s t; have o3 := apadj t u u
    --> o1 : ((hq F) (st s)) (st t) = ((hq F) s) t;  o2 : ⟪st s, t⟫ = ⟪s, st t⟫
    --> o3 : ⟪u, (ap t) u⟫ = ⟪u, (ap (st t)) u⟫
    simp only [ss,tt,map_neg,LinearMap.neg_apply,inner_neg_right] at o1 o2 o3
    --> o1 : -((hq F) s) t = ((hq F) s) t;  o2 : ⟪s, t⟫ = -⟪s, t⟫;  o3 : ⟪u, (ap t) u⟫ = -⟪u, (ap t) u⟫
    simp only [map_add,LinearMap.add_apply,hqs F mt ms] at l
    --> l : ((hq F) s) s + ((hq F) s) t + (((hq F) s) t + ((hq F) t) t) + F + nuclearRepulsion nuclei ≤ mol.groundEnergy + d / 10000
    have N := norm_add_sq_real s t; rw [n] at N
    --> N : 1 ^ 2 = ‖s‖ ^ 2 + 2 * ⟪s, t⟫ + ‖t‖ ^ 2
    have L (e : Kr) : hq E e e ≤ hq F e e := by rw [hqE F E]; /-> ⊢ ((hq E) e) e ≤ ((hq E) e) e + (E - F) * ⟪e, e⟫ -/ linarith [mul_nonneg w0 (real_inner_self_nonneg (x:=e))]
    have Qs := Q ms; have Qt := Q mt
    --> Qs : 0 ≤ ((hq F) s) s;  Qt : 0 ≤ ((hq F) t) t
    have T : ‖t‖^2 ≤ 1e-20 := by have := W t mt; rw [show ⟪u,ap t u⟫=0 by linarith] at this; /-> this : 2e-2 * ‖t‖ ^ 2 - 40 * 0 ^ 2 ≤ ((hq E) t) t -/ linarith [L t]
    have C : 1e-4 ≤ ⟪u,ap s u⟫^2 := by linarith [W s ms,L s]
    set z := ⟪u,ap s u⟫ with hz
    have z0 : z≠0 := by intro h; /-> h : z = 0  ⊢ False -/ norm_num [h] at C
    have mz := Sm.smul_mem z⁻¹ ms
    --> mz : z⁻¹ • s ∈ Sm
    have R : hq F (z⁻¹•s) (z⁻¹•s) ≤ d := by simp only [map_smul,LinearMap.smul_apply,smul_eq_mul]; rw [← mul_assoc,← mul_inv,inv_mul_le_iff₀ (mul_self_pos.2 z0)]; /-> ⊢ ((hq F) s) s ≤ z * z * d -/ linarith [mul_le_mul_of_nonneg_right C dp.le]
    have g := G (E-F) _ w0 mz (by simp [ss]) (by simp [inner_smul_right,← hz,z0]) (by rw [← hqE]; linarith) (by rw [← hqE]; exact V1 _ mz (R.trans e1)) (by rw [← hqE]; /-> ⊢ |((hq F) c) (z⁻¹ • s)| ≤ 1e-20 -/ exact V2 _ mz (R.trans e2))
    --> g : lo * (‖z⁻¹ • s‖ ^ 2) ^ 2 ≤ ‖(ml (z⁻¹ • s)) (z⁻¹ • s)‖ ^ 2 ∧ ‖(ml (z⁻¹ • s)) (z⁻¹ • s)‖ ^ 2 ≤ hi * (‖z⁻¹ • s‖ ^ 2) ^ 2
    simp only [map_smul,LinearMap.smul_apply,norm_smul,norm_inv] at g
    --> g : lo * ((‖z‖⁻¹ * ‖s‖) ^ 2) ^ 2 ≤ (‖z‖⁻¹ * (‖z‖⁻¹ * ‖(ml s) s‖)) ^ 2 ∧ (‖z‖⁻¹ * (‖z‖⁻¹ * ‖(ml s) s‖)) ^ 2 ≤ hi * ((‖z‖⁻¹ * ‖s‖) ^ 2) ^ 2
    have := norm_pos_iff.2 z0
    --> this : 0 < ‖z‖
    obtain ⟨g1,g2⟩ := g; field_simp at g1 g2
    --> g1 : lo * ‖s‖ ^ 4 ≤ ‖(ml s) s‖ ^ 2;  g2 : ‖(ml s) s‖ ^ 2 ≤ ‖s‖ ^ 4 * hi
    rw [show ml (s+t) (st (s+t))+ml (st (s+t)) (s+t)=(2:ℝ)•(ml s s-ml t t) by simp [ss,tt]; module,norm_smul,mul_pow,norm_sub_sq_real]
    --> ⊢ a ≤ 4 - ‖2‖ ^ 2 * (‖(ml s) s‖ ^ 2 - 2 * ⟪(ml s) s, (ml t) t⟫ + ‖(ml t) t‖ ^ 2) ∧ 4 - ‖2‖ ^ 2 * (‖(ml s) s‖ ^ 2 - 2 * ⟪(ml s) s, (ml t) t⟫ + ‖(ml t) t‖ ^ 2) ≤ 4 - 4 * lo + 1e-16
    have s1 : ‖s‖^2 ≤ 1 := by linarith [sq_nonneg ‖t‖]
    have a1 : ‖ml s s‖ ≤ 1 := by linarith [mln s s]
    have a2 : ‖ml t t‖ ≤ 1e-20 := by linarith [mln t t]
    have a3 := abs_real_inner_le_norm (ml s s) (ml t t); grw [a1,a2] at a3; rw [abs_le] at a3
    --> a3 : -(1 * 1e-20) ≤ ⟪(ml s) s, (ml t) t⟫ ∧ ⟪(ml s) s, (ml t) t⟫ ≤ 1 * 1e-20
    have a4 := mul_le_mul_of_nonneg_left (pow_le_pow_left₀ (sq_nonneg _) s1 2) h0
    --> a4 : hi * (‖s‖ ^ 2) ^ 2 ≤ hi * 1 ^ 2
    have a5 := mul_le_mul_of_nonneg_left (pow_le_pow_left₀ (a:=1-1e-20) (b:=‖s‖^2) (by norm_num) (by linarith) 2) l0
    --> a5 : lo * (1 - 1e-20) ^ 2 ≤ lo * (‖s‖ ^ 2) ^ 2
    rw [Real.norm_two]; /-> ⊢ a ≤ 4 - 2 ^ 2 * … ∧ 4 - 2 ^ 2 * … ≤ 4 - 4 * lo + 1e-16 -/ constructor <;> linarith [pow_le_pow_left₀ (norm_nonneg _) a2 2,sq_nonneg ‖ml t t‖]
  let A := {a | ∃ ε>0, ∀ q, mol.IsState q → mol.energy q ≤ mol.groundEnergy+ε → a ≤ unpaired q}
  have m : a∈A := ⟨d/10000,by positivity,fun q h l => (M q h l).1⟩
  have B : ∀ x∈A, x ≤ 4-4*lo+1e-16 := by
    rintro x ⟨e,ep,h⟩
    --> x e : ℝ;  ep : e > 0
    --> h : ∀ (q : (Fin 2 → Space) → ℝ), mol.IsState q → mol.energy q ≤ mol.groundEnergy + e → x ≤ unpaired q
    obtain ⟨_,⟨q,s,rfl⟩,l⟩ := exists_lt_of_csInf_lt ne (show mol.groundEnergy< min (mol.groundEnergy+e) (mol.groundEnergy+d/10000) by simp [ep,dp])
    --> q : (Fin 2 → Space) → ℝ;  s : q ∈ {p | mol.IsState p}
    --> l : mol.energy q < min (mol.groundEnergy + e) (mol.groundEnergy + d / 10000)
    rw [lt_min_iff] at l; /-> l : mol.energy q < mol.groundEnergy + e ∧ mol.energy q < mol.groundEnergy + d / 10000 -/ exact (h q s l.1.le).trans (M q s l.2.le).2
  exact ⟨le_csSup ⟨_,B⟩ m,not_le.2 ((csSup_le ⟨_,m⟩ B).trans_lt hb)⟩
def off (u v : Vc) := tn v u+tn u v
structure Bk (u v : Vc) (Z : Kr) : Prop where
  o : ⟪u,v⟫=0
  s : st Z=Z
  z : ap Z u=0
section
variable {u v w : Vc} {Z Y : Kr}
lemma Bk.add (a : Bk u v Z) (b : Bk u w Y) : Bk u (v+w) (Z+Y) := ⟨by simp [inner_add_right,a.o,b.o],by simp [a.s,b.s],by simp [a.z,b.z]⟩
lemma Bk.o' (a : Bk u v Z) : ⟪v,u⟫=0 := by rw [real_inner_comm,a.o]
lemma Bk.z' (a : Bk u v Z) (w) : ⟪u,ap Z w⟫=0 := by simp [apadj Z u,a.s,a.z]
lemma exB (n : ‖u‖=1) {e : Kr} (s : st e=e) {c} (h : ⟪u,ap e u⟫=c) : ∃ v Z, Bk u v Z ∧ e=c•tn u u+off u v+Z ∧ v=ap e u-c•u := by
  have o : ⟪u,ap e u-c•u⟫=0 := by simp [inner_sub_right,inner_smul_right,h,n]
  generalize hv : ap e u-c•u=v at o
  --> v : Vc;  hv : (ap e) u - c • u = v;  o : ⟪u, v⟫ = 0
  --> ⊢ ∃ v_1 Z, Bk u v_1 Z ∧ e = c • (tn u) u + off u v_1 + Z ∧ v_1 = v
  refine ⟨v,e-c•tn u u-off u v,⟨o,by simp [off,s,add_comm],by simp [off,n,real_inner_comm u v,o,hv]⟩,by abel,rfl⟩
lemma Bk.ip (n : ‖u‖=1) (a : Bk u v Z) (b : Bk u w Y) (c d : ℝ) : ⟪c•tn u u+off u v+Z,d•tn u u+off u w+Y⟫=c*d+2*⟪v,w⟫+⟪Z,Y⟫ := by
  simp [off,inner_add_left,inner_add_right,inner_smul_left,inner_smul_right,itn,itn',n,a.o,a.o',b.o,b.o',a.z,b.z,a.z',b.z',tnn,real_inner_comm v w]; /-> ⊢ d * c + (⟪v, w⟫ + ⟪v, w⟫) = c * d + 2 * ⟪v, w⟫ -/ ring
lemma Bk.F (n : ‖u‖=1) (a : Bk u v Z) : ‖ml (tn u u+off u v+Z) (tn u u+off u v+Z)‖^2=1+4*‖v‖^2+2*(‖v‖^2)^2+4*⟪v,ap Z v⟫+4*‖ap Z v‖^2+‖ml Z Z‖^2 := by
  have b : Bk u (v+ap Z v) (tn v v+ml Z Z) := ⟨by simp [inner_add_right,a.o,a.z'],by simp [a.s],by simp [apml,a.z,a.o']⟩
  rw [show ml (tn u u+off u v+Z) (tn u u+off u v+Z)=(1+‖v‖^2)•tn u u+off u (v+ap Z v)+(tn v v+ml Z Z) by simp [off,n,a.o,a.o',a.s,a.z]; module,← real_inner_self_eq_norm_sq,b.ip n b]
  --> ⊢ (1 + ‖v‖ ^ 2) * (1 + ‖v‖ ^ 2) + 2 * ⟪v + (ap Z) v, v + (ap Z) v⟫ + ⟪(tn v) v + (ml Z) Z, (tn v) v + (ml Z) Z⟫ = …
  simp only [real_inner_self_eq_norm_sq,norm_add_sq_real,itn,apml,apadj Z v (ap Z v),a.s,tnn]; /-> ⊢ (1 + ‖v‖ ^ 2) * (1 + ‖v‖ ^ 2) + 2 * (‖v‖ ^ 2 + 2 * ⟪v, (ap Z) v⟫ + ‖(ap Z) v‖ ^ 2) + ((‖v‖ * ‖v‖) ^ 2 + 2 * ‖(ap Z) v‖ ^ 2 + ‖(ml Z) Z‖ ^ 2) = … -/ ring
lemma opn {K : Kr} (s : st K=K) {z : ℝ} (p : 0 ≤ z) (h : ‖ml K K‖ ≤ z^2) (Y) : ‖ml K Y‖ ≤ z*‖Y‖ := by
  apply le_of_sq_le_sq _ (by positivity); rw [← real_inner_self_eq_norm_sq,mll,s,← mlas]; grw [real_inner_le_norm,mln,h]; apply le_of_eq; /-> ⊢ ‖Y‖ * (z ^ 2 * ‖Y‖) = (z * ‖Y‖) ^ 2 -/ ring
lemma quart {K D : Kr} (s : st K=K) (t : st D=D) : ‖ml (K+D) (K+D)‖^2=‖ml K K‖^2+4*⟪ml (ml K K) K,D⟫+2*‖ml K D‖^2+‖ml K D+st (ml K D)+ml D D‖^2 := by
  rw [show ml (K+D) (K+D)=ml K K+(ml K D+st (ml K D)+ml D D) by simp [s,t]; abel,norm_add_sq_real,inner_add_right,inner_add_right,← sti,stml K K,s,← real_inner_self_eq_norm_sq (ml K D)]
  --> ⊢ ‖(ml K) K‖ ^ 2 + 2 * (⟪(ml K) K, (ml K) D⟫ + ⟪(ml K) K, (ml K) D⟫ + ⟪(ml K) K, (ml D) D⟫) + … = ‖(ml K) K‖ ^ 2 + 4 * ⟪(ml ((ml K) K)) K, D⟫ + 2 * ⟪(ml K) D, (ml K) D⟫ + ‖(ml K) D + st ((ml K) D) + (ml D) D‖ ^ 2
  have a : ⟪ml K K,ml K D⟫=⟪ml (ml K K) K,D⟫ := by rw [mlas,mll K (ml K K),s]
  have b : ⟪ml K K,ml D D⟫=⟪ml K D,ml K D⟫ := by rw [mlr K D,t,mlas,mll,s]
  rw [a,b]; /-> ⊢ ‖(ml K) K‖ ^ 2 + 2 * (⟪(ml ((ml K) K)) K, D⟫ + ⟪(ml ((ml K) K)) K, D⟫ + ⟪(ml K) D, (ml K) D⟫) + … = … -/ ring
lemma syn (f) : ‖sy f‖ ≤ ‖f‖ := by rw [syd,norm_smul]; grw [norm_add_le]; simp; /-> ⊢ 2⁻¹ * (‖f‖ + ‖f‖) ≤ ‖f‖ -/ linarith
lemma syt (u v) : (‖u‖*‖v‖)^2 ≤ 2*‖sy (tn u v)‖^2 := by
  rw [syd,norm_smul,mul_pow ‖(1/2:ℝ)‖,norm_add_sq_real]; simp [tnn,itn,inner_smul_right,real_inner_comm u v]; /-> ⊢ (‖u‖ * ‖v‖) ^ 2 ≤ 2 * ((2 ^ 2)⁻¹ * ((‖u‖ * ‖v‖) ^ 2 + 2 * (⟪u, v⟫ * ⟪u, v⟫) + (‖v‖ * ‖u‖) ^ 2)) -/ nlinarith [sq_nonneg ⟪u,v⟫]
end
set_option maxRecDepth 100000
def MS : Mt := ⟨Numerics.MSn,Numerics.MSt,Numerics.MSw⟩
def MU : Mt := ⟨Numerics.MUn,Numerics.MUt,Numerics.MUw⟩
def Ur : Os := ⟨Numerics.Urn,Numerics.Urs,Numerics.Urz,Numerics.Urw⟩
def Ou : Os := Ur.sca (1/√(Ur.dot Ur))
def Wa : Os := ⟨Numerics.Wan,Numerics.Was,Numerics.Waz,Numerics.Waw⟩
def Wb : Os := ⟨Numerics.Wbn,Numerics.Wbs,Numerics.Wbz,Numerics.Wbw⟩
def Wr : Os := (Wa.sca (Ou.dot Wb)).cat (Wb.sca (-(Ou.dot Wa)))
def Ow : Os := Wr.sca (1/√(Wr.dot Wr))
def Og : Os := ⟨Numerics.Ogn,Numerics.Ogs,Numerics.Ogz,Numerics.Ogw⟩
def F1 : Os := ⟨Numerics.F1n,Numerics.F1s,Numerics.F1z,Numerics.F1w⟩
def F2 : Os := ⟨Numerics.F2n,Numerics.F2s,Numerics.F2z,Numerics.F2w⟩
def O1 : Os := (Ou.sca (1.6436)).cat (Ow.sca (-0.2058))
def O2 : Os := Ow.sca (0.6938)
def LP : Ls := (Ou.ten Ou)
def Lr : Ls := ⟨Numerics.Lrn,Numerics.Lr⟩
def lam := Ls.dot fS LP Lr
def Lp : Ls := (Lr.sca (1/lam))
def Lc : Ls := ⟨Numerics.Lcn,Numerics.Lc⟩
def LK : Ls := ⟨Numerics.LKn,Numerics.LK⟩
def LG : Ls := ⟨Numerics.LGn,Numerics.LG⟩
def Lg : Ls := ⟨Numerics.Lgn,Numerics.Lg⟩
def LX : Ls := ⟨Numerics.LXn,Numerics.LX⟩
def L2 : Ls := ((LK.dbl).sq)
def D0 : Lf := ⟨Numerics.D0m,Numerics.D0h,Numerics.D0n,Numerics.D0s,Numerics.D0x⟩
def D1 : Lf := ⟨Numerics.D1m,Numerics.D1h,Numerics.D1n,Numerics.D1s,Numerics.D1x⟩
def R0 : Ls := (D0.ls Lp)
def R1 : Ls := ((((D1.ls Lc).cat (Lp.sca (-0.995265826741))).cat Lg).cat (LP.sca (0.999999999997)))
def R2 : Ls := (L2.cat (LG.sca (-1)))
def R3 : Ls := (((LG.dbl).cp (LK.dbl)).cat (Lg.sca (-1)))
def R4 : Ls := (((Lp.dbl).cp (Og.ten Ou)).cat ((Ou.ten Og).sca (-1)))
def R5 : Ls := (((((mL MU.U MS).cat ((F1.ten F1).sca (-1))).cat ((F2.ten F2).sca (-1))).cat (LX.sca (-2))).cat ((LX.dbl).sq))
def TT : Tr := ⟨Numerics.tn,Numerics.sgn,Numerics.sy,Numerics.clen,Numerics.tid,Numerics.src,Numerics.inv,Numerics.sgb,Numerics.csp,Numerics.tk,fun c => ⟨Numerics.mn c,Numerics.mt c,Numerics.mw c⟩⟩
lemma gr0 (c p s g) : Numerics.gr0 c p s g=√(∑ k∈range (TT.mt c).n, (TT.mt c).w k*gram (TT.y s) ((TT.mt c).t k) (TT.gl (R0.fo) p s g)) := by
  have e : (R0.fo).g=Numerics.T75 := rfl
  unfold Tr.gl; rw [e]
  --> ⊢ Numerics.gr0 c p s g = √(∑ k ∈ range (TT.mt c).n, (TT.mt c).w k * gram (TT.y s) ((TT.mt c).t k) { n := TT.gb s (g + 1) - TT.gb s g, g := fun i f => if f = 5 then TT.k p (TT.src s (TT.gb s g + i)) - TT.k s (TT.gb s g + i) else Numerics.T75 (TT.id s (TT.gb s g + i)) f })
  simp only [Numerics.gr0,gram,ke,kt,Ls.a,toA,At.sw,TT,show Numerics.kf=kf from rfl,show Numerics.gs=gs from rfl,Numerics.pp,Numerics.pn]
  try rfl
lemma ce0 (c) : Numerics.ce0 c=TT.ce (R0.fo) c := sum_congr rfl fun _ _ => sum_congr rfl fun _ _ => gr0 ..
lemma ck0 (k) : Numerics.ck0 k=Numerics.ce0 (6+1+k) := by
  unfold Numerics.ck0
  --> ⊢ (if k = 0 then Numerics.ck0x0 else if k = 1 then Numerics.ck0x1 else if k = 2 then Numerics.ck0x2 else if k = 3 then Numerics.ck0x3 else if k = 4 then Numerics.ck0x4 else if k = 5 then Numerics.ck0x5 else if k = 6 then Numerics.ck0x6 else Numerics.ce0 (6 + 1 + k)) = Numerics.ce0 (6 + 1 + k)
  by_cases h : k=0
  --> h : k = 0
  · rw [if_pos h,h]; unfold Numerics.ck0x0; /-> ⊢ Numerics.ce0 (6 + 1 + 0) = Numerics.ce0 (6 + 1 + 0) -/ exact rfl
  --> h : ¬k = 0
  rw [if_neg h]
  --> ⊢ (if k = 1 then Numerics.ck0x1 else …) = Numerics.ce0 (6 + 1 + k)
  by_cases h : k=1
  --> h : k = 1
  · rw [if_pos h,h]; unfold Numerics.ck0x1; /-> ⊢ Numerics.ce0 (6 + 1 + 1) = Numerics.ce0 (6 + 1 + 1) -/ exact rfl
  --> h : ¬k = 1
  rw [if_neg h]
  --> ⊢ (if k = 2 then Numerics.ck0x2 else …) = Numerics.ce0 (6 + 1 + k)
  by_cases h : k=2
  --> h : k = 2
  · rw [if_pos h,h]; unfold Numerics.ck0x2; /-> ⊢ Numerics.ce0 (6 + 1 + 2) = Numerics.ce0 (6 + 1 + 2) -/ exact rfl
  --> h : ¬k = 2
  rw [if_neg h]
  --> ⊢ (if k = 3 then Numerics.ck0x3 else …) = Numerics.ce0 (6 + 1 + k)
  by_cases h : k=3
  --> h : k = 3
  · rw [if_pos h,h]; unfold Numerics.ck0x3; /-> ⊢ Numerics.ce0 (6 + 1 + 3) = Numerics.ce0 (6 + 1 + 3) -/ exact rfl
  --> h : ¬k = 3
  rw [if_neg h]
  --> ⊢ (if k = 4 then Numerics.ck0x4 else …) = Numerics.ce0 (6 + 1 + k)
  by_cases h : k=4
  --> h : k = 4
  · rw [if_pos h,h]; unfold Numerics.ck0x4; /-> ⊢ Numerics.ce0 (6 + 1 + 4) = Numerics.ce0 (6 + 1 + 4) -/ exact rfl
  --> h : ¬k = 4
  rw [if_neg h]
  --> ⊢ (if k = 5 then Numerics.ck0x5 else …) = Numerics.ce0 (6 + 1 + k)
  by_cases h : k=5
  --> h : k = 5
  · rw [if_pos h,h]; unfold Numerics.ck0x5; /-> ⊢ Numerics.ce0 (6 + 1 + 5) = Numerics.ce0 (6 + 1 + 5) -/ exact rfl
  --> h : ¬k = 5
  rw [if_neg h]
  --> ⊢ (if k = 6 then Numerics.ck0x6 else Numerics.ce0 (6 + 1 + k)) = Numerics.ce0 (6 + 1 + k)
  by_cases h : k=6
  --> h : k = 6
  · rw [if_pos h,h]; unfold Numerics.ck0x6; /-> ⊢ Numerics.ce0 (6 + 1 + 6) = Numerics.ce0 (6 + 1 + 6) -/ exact rfl
  --> h : ¬k = 6
  rw [if_neg h]

lemma gr1 (c p s g) : Numerics.gr1 c p s g=√(∑ k∈range (TT.mt c).n, (TT.mt c).w k*gram (TT.y s) ((TT.mt c).t k) (TT.gl (R1.fo) p s g)) := …  -- left out, as it's much like another proof
lemma ce1 (c) : Numerics.ce1 c=TT.ce (R1.fo) c := sum_congr rfl fun _ _ => sum_congr rfl fun _ _ => gr1 ..
lemma ck1 (k) : Numerics.ck1 k=Numerics.ce1 (14+1+k) := by
  unfold Numerics.ck1
  --> ⊢ (if k = 0 then Numerics.ck1x0 else if k = 1 then Numerics.ck1x1 else if k = 2 then Numerics.ck1x2 else if k = 3 then Numerics.ck1x3 else if k = 4 then Numerics.ck1x4 else if k = 5 then Numerics.ck1x5 else if k = 6 then Numerics.ck1x6 else Numerics.ce1 (14 + 1 + k)) = Numerics.ce1 (14 + 1 + k)
  by_cases h : k=0
  --> h : k = 0
  · rw [if_pos h,h]; unfold Numerics.ck1x0; /-> ⊢ Numerics.ce1 (14 + 1 + 0) = Numerics.ce1 (14 + 1 + 0) -/ exact rfl
  --> h : ¬k = 0
  rw [if_neg h]
  --> ⊢ (if k = 1 then Numerics.ck1x1 else …) = Numerics.ce1 (14 + 1 + k)
  by_cases h : k=1
  --> h : k = 1
  · rw [if_pos h,h]; unfold Numerics.ck1x1; /-> ⊢ Numerics.ce1 (14 + 1 + 1) = Numerics.ce1 (14 + 1 + 1) -/ exact rfl
  --> h : ¬k = 1
  rw [if_neg h]
  --> ⊢ (if k = 2 then Numerics.ck1x2 else …) = Numerics.ce1 (14 + 1 + k)
  by_cases h : k=2
  --> h : k = 2
  · rw [if_pos h,h]; unfold Numerics.ck1x2; /-> ⊢ Numerics.ce1 (14 + 1 + 2) = Numerics.ce1 (14 + 1 + 2) -/ exact rfl
  --> h : ¬k = 2
  rw [if_neg h]
  --> ⊢ (if k = 3 then Numerics.ck1x3 else …) = Numerics.ce1 (14 + 1 + k)
  by_cases h : k=3
  --> h : k = 3
  · rw [if_pos h,h]; unfold Numerics.ck1x3; /-> ⊢ Numerics.ce1 (14 + 1 + 3) = Numerics.ce1 (14 + 1 + 3) -/ exact rfl
  --> h : ¬k = 3
  rw [if_neg h]
  --> ⊢ (if k = 4 then Numerics.ck1x4 else …) = Numerics.ce1 (14 + 1 + k)
  by_cases h : k=4
  --> h : k = 4
  · rw [if_pos h,h]; unfold Numerics.ck1x4; /-> ⊢ Numerics.ce1 (14 + 1 + 4) = Numerics.ce1 (14 + 1 + 4) -/ exact rfl
  --> h : ¬k = 4
  rw [if_neg h]
  --> ⊢ (if k = 5 then Numerics.ck1x5 else …) = Numerics.ce1 (14 + 1 + k)
  by_cases h : k=5
  --> h : k = 5
  · rw [if_pos h,h]; unfold Numerics.ck1x5; /-> ⊢ Numerics.ce1 (14 + 1 + 5) = Numerics.ce1 (14 + 1 + 5) -/ exact rfl
  --> h : ¬k = 5
  rw [if_neg h]
  --> ⊢ (if k = 6 then Numerics.ck1x6 else Numerics.ce1 (14 + 1 + k)) = Numerics.ce1 (14 + 1 + k)
  by_cases h : k=6
  --> h : k = 6
  · rw [if_pos h,h]; unfold Numerics.ck1x6; /-> ⊢ Numerics.ce1 (14 + 1 + 6) = Numerics.ce1 (14 + 1 + 6) -/ exact rfl
  --> h : ¬k = 6
  rw [if_neg h]

lemma gr2 (c p s g) : Numerics.gr2 c p s g=√(∑ k∈range (TT.mt c).n, (TT.mt c).w k*gram (TT.y s) ((TT.mt c).t k) (TT.gl (R2.fo) p s g)) := …  -- left out, as it's much like another proof
lemma ce2 (c) : Numerics.ce2 c=TT.ce (R2.fo) c := sum_congr rfl fun _ _ => sum_congr rfl fun _ _ => gr2 ..
lemma gr3 (c p s g) : Numerics.gr3 c p s g=√(∑ k∈range (TT.mt c).n, (TT.mt c).w k*gram (TT.y s) ((TT.mt c).t k) (TT.gl (R3.fo) p s g)) := …  -- left out, as it's much like another proof
lemma ce3 (c) : Numerics.ce3 c=TT.ce (R3.fo) c := sum_congr rfl fun _ _ => sum_congr rfl fun _ _ => gr3 ..
lemma gr4 (c p s g) : Numerics.gr4 c p s g=√(∑ k∈range (TT.mt c).n, (TT.mt c).w k*gram (TT.y s) ((TT.mt c).t k) (TT.gl (R4.fo) p s g)) := …  -- left out, as it's much like another proof
lemma ce4 (c) : Numerics.ce4 c=TT.ce (R4.fo) c := sum_congr rfl fun _ _ => sum_congr rfl fun _ _ => gr4 ..
lemma gr5 (c p s g) : Numerics.gr5 c p s g=√(∑ k∈range (TT.mt c).n, (TT.mt c).w k*gram (TT.y s) ((TT.mt c).t k) (TT.gl (R5.fo) p s g)) := …  -- left out, as it's much like another proof
lemma ce5 (c) : Numerics.ce5 c=TT.ce (R5.fo) c := sum_congr rfl fun _ _ => sum_congr rfl fun _ _ => gr5 ..
lemma f_oMS (h : Facts) : MS.po := h.1
lemma f_oMU (h : Facts) : MU.po := h.2.1
lemma f_sj (h : Facts) : MS.sj 0.946 3.0699 := h.2.2.1
lemma f_uj (h : Facts) : MU.uj := h.2.2.2.1
lemma f_uw (h : Facts) : ∀ i<MU.U.n, 0 ≤ MU.U.w i := h.2.2.2.2.1
lemma f_sup (h : Facts) : ∑ i∈range MU.U.n, MU.U.w i*gs (π*MU.U.s i) 0 ≤ 200000 := h.2.2.2.2.2.1
lemma f_oUr (h : Facts) : Ur.ok := h.2.2.2.2.2.2.1
lemma f_pOu (h : Facts) : 0<Ur.dot Ur := h.2.2.2.2.2.2.2.1
lemma f_oWa (h : Facts) : Wa.ok := h.2.2.2.2.2.2.2.2.1
lemma f_oWb (h : Facts) : Wb.ok := h.2.2.2.2.2.2.2.2.2.1
lemma f_pOw (h : Facts) : 0<Wr.dot Wr := h.2.2.2.2.2.2.2.2.2.2.1
lemma f_oOg (h : Facts) : Og.ok := h.2.2.2.2.2.2.2.2.2.2.2.1
lemma f_g0 (h : Facts) : 0.999 ≤ (Og.dot Og) := h.2.2.2.2.2.2.2.2.2.2.2.2.1
lemma f_oF1 (h : Facts) : F1.ok := h.2.2.2.2.2.2.2.2.2.2.2.2.2.1
lemma f_oF2 (h : Facts) : F2.ok := h.2.2.2.2.2.2.2.2.2.2.2.2.2.2.1
lemma f_nF1 (h : Facts) : O1.near F1 MS := h.2.2.2.2.2.2.2.2.2.2.2.2.2.2.2.1
lemma f_nF2 (h : Facts) : O2.near F2 MS := h.2.2.2.2.2.2.2.2.2.2.2.2.2.2.2.2.1
lemma f_R00 (h : Facts) : |(Ls.dot fR (Ou.ten Ow) (Ou.ten Ow))-(1.6149)| ≤ 0.0002 := h.2.2.2.2.2.2.2.2.2.2.2.2.2.2.2.2.2.1
lemma f_R10 (h : Facts) : |(Ls.dot fR (Ow.ten Ou) (Ou.ten Ow))-(-0.12053)| ≤ 0.0002 := h.2.2.2.2.2.2.2.2.2.2.2.2.2.2.2.2.2.2.1
lemma f_R20 (h : Facts) : |(Ls.dot fR (Ow.ten Ow) (Ou.ten Ow))-(-0.13088)| ≤ 0.0002 := h.2.2.2.2.2.2.2.2.2.2.2.2.2.2.2.2.2.2.2.1
lemma f_R22 (h : Facts) : |(Ls.dot fR (Ow.ten Ow) (Ow.ten Ow))-(1.23842)| ≤ 0.0002 := h.2.2.2.2.2.2.2.2.2.2.2.2.2.2.2.2.2.2.2.2.1
lemma f_oLr (h : Facts) : Lr.ok := h.2.2.2.2.2.2.2.2.2.2.2.2.2.2.2.2.2.2.2.2.2.1
lemma f_pl (h : Facts) : 0<lam := h.2.2.2.2.2.2.2.2.2.2.2.2.2.2.2.2.2.2.2.2.2.2.1
lemma f_oLc (h : Facts) : Lc.ok := h.2.2.2.2.2.2.2.2.2.2.2.2.2.2.2.2.2.2.2.2.2.2.2.1
lemma f_oLK (h : Facts) : LK.ok := h.2.2.2.2.2.2.2.2.2.2.2.2.2.2.2.2.2.2.2.2.2.2.2.2.1
lemma f_oLG (h : Facts) : LG.ok := h.2.2.2.2.2.2.2.2.2.2.2.2.2.2.2.2.2.2.2.2.2.2.2.2.2.1
lemma f_oLg (h : Facts) : Lg.ok := h.2.2.2.2.2.2.2.2.2.2.2.2.2.2.2.2.2.2.2.2.2.2.2.2.2.2.1
lemma f_oLX (h : Facts) : LX.ok := h.2.2.2.2.2.2.2.2.2.2.2.2.2.2.2.2.2.2.2.2.2.2.2.2.2.2.2.1
lemma f_ppv (h : Facts) : |(Ls.dt (fY fS) Lp)-(1.00476624392256458)| ≤ 0.000000000000001 := h.2.2.2.2.2.2.2.2.2.2.2.2.2.2.2.2.2.2.2.2.2.2.2.2.2.2.2.2.1
lemma f_hppv (h : Facts) : |(Ls.dt (fY (fH (-10.453040657968))) Lp)-(-0.00000000000062763)| ≤ 0.000000000000001 := h.2.2.2.2.2.2.2.2.2.2.2.2.2.2.2.2.2.2.2.2.2.2.2.2.2.2.2.2.2.1
lemma f_hcpv (h : Facts) : |(Ls.dot (fY (fH (-10.453040657968))) Lp Lc)-(0.00000000000048744)| ≤ 0.000000000000001 := h.2.2.2.2.2.2.2.2.2.2.2.2.2.2.2.2.2.2.2.2.2.2.2.2.2.2.2.2.2.2.1
lemma f_cpv (h : Facts) : |(Ls.dot (fY fS) Lc Lp)-(-0.00000000002268189)| ≤ 0.000000000000001 := h.2.2.2.2.2.2.2.2.2.2.2.2.2.2.2.2.2.2.2.2.2.2.2.2.2.2.2.2.2.2.2.1
lemma f_ccv (h : Facts) : |(Ls.dt (fY fS) Lc)-(0.00020768971011804)| ≤ 0.000000000000001 := h.2.2.2.2.2.2.2.2.2.2.2.2.2.2.2.2.2.2.2.2.2.2.2.2.2.2.2.2.2.2.2.2.1
lemma f_kkv (h : Facts) : |(Ls.dt (fY fS) LK)-(0.00476624354259031)| ≤ 0.000000000000001 := h.2.2.2.2.2.2.2.2.2.2.2.2.2.2.2.2.2.2.2.2.2.2.2.2.2.2.2.2.2.2.2.2.2.1
lemma f_pkv (h : Facts) : |(Ls.dot (fY fS) Lp LK)-(0.00476624332709026)| ≤ 0.000000000000001 := h.2.2.2.2.2.2.2.2.2.2.2.2.2.2.2.2.2.2.2.2.2.2.2.2.2.2.2.2.2.2.2.2.2.2.1
lemma f_ukv (h : Facts) : |(Ls.dot fS LP LK)-(-0.00000000021516397)| ≤ 0.000000000000001 := h.2.2.2.2.2.2.2.2.2.2.2.2.2.2.2.2.2.2.2.2.2.2.2.2.2.2.2.2.2.2.2.2.2.2.2.1
lemma f_gpv (h : Facts) : |(Ls.dot (fY fS) Lp Lg)-(0.00000950644214846)| ≤ 0.000000000000001 := h.2.2.2.2.2.2.2.2.2.2.2.2.2.2.2.2.2.2.2.2.2.2.2.2.2.2.2.2.2.2.2.2.2.2.2.2.1
lemma f_guv (h : Facts) : |(Ls.dot fS LP Lg)-(0.00000000000059696)| ≤ 0.000000000000001 := h.2.2.2.2.2.2.2.2.2.2.2.2.2.2.2.2.2.2.2.2.2.2.2.2.2.2.2.2.2.2.2.2.2.2.2.2.2.1
lemma f_gkv (h : Facts) : |(Ls.dot (fY fS) LK Lg)-(0.00000950644074035)| ≤ 0.000000000000001 := h.2.2.2.2.2.2.2.2.2.2.2.2.2.2.2.2.2.2.2.2.2.2.2.2.2.2.2.2.2.2.2.2.2.2.2.2.2.2.1
lemma f_GGv (h : Facts) : |(Ls.dt (fY fS) LG)-(0.00000950643867410)| ≤ 0.000000000000001 := h.2.2.2.2.2.2.2.2.2.2.2.2.2.2.2.2.2.2.2.2.2.2.2.2.2.2.2.2.2.2.2.2.2.2.2.2.2.2.2.1
lemma f_G2v (h : Facts) : |(Ls.dot (fY fS) L2 LG)-(0.00000950643868975)| ≤ 0.000000000000001 := h.2.2.2.2.2.2.2.2.2.2.2.2.2.2.2.2.2.2.2.2.2.2.2.2.2.2.2.2.2.2.2.2.2.2.2.2.2.2.2.2.1
lemma f_oD0 (h : Facts) : D0.ok Lp := h.2.2.2.2.2.2.2.2.2.2.2.2.2.2.2.2.2.2.2.2.2.2.2.2.2.2.2.2.2.2.2.2.2.2.2.2.2.2.2.2.2.1
lemma f_lf0 (h : Facts) : (D0.er Lp (-10.453040657968)) ≤ 0.0000003715667 := h.2.2.2.2.2.2.2.2.2.2.2.2.2.2.2.2.2.2.2.2.2.2.2.2.2.2.2.2.2.2.2.2.2.2.2.2.2.2.2.2.2.2.1
lemma f_oD1 (h : Facts) : D1.ok Lc := h.2.2.2.2.2.2.2.2.2.2.2.2.2.2.2.2.2.2.2.2.2.2.2.2.2.2.2.2.2.2.2.2.2.2.2.2.2.2.2.2.2.2.2.1
lemma f_lf1 (h : Facts) : (D1.er Lc (-10.453040657968)) ≤ 0.0000000579474 := h.2.2.2.2.2.2.2.2.2.2.2.2.2.2.2.2.2.2.2.2.2.2.2.2.2.2.2.2.2.2.2.2.2.2.2.2.2.2.2.2.2.2.2.2.1
lemma f_t0 (h : Facts) : TT.ho (R0.fo) 0 6 := h.2.2.2.2.2.2.2.2.2.2.2.2.2.2.2.2.2.2.2.2.2.2.2.2.2.2.2.2.2.2.2.2.2.2.2.2.2.2.2.2.2.2.2.2.2.1
lemma f_e0 (h : Facts) : (TT.he (R0.fo) 0 6) ≤ 0.0000168605903 := by
  have := h.2.2.2.2.2.2.2.2.2.2.2.2.2.2.2.2.2.2.2.2.2.2.2.2.2.2.2.2.2.2.2.2.2.2.2.2.2.2.2.2.2.2.2.2.2.2.1
  --> this : Numerics.ye0 ≤ 168605903e-13
  simp only [Numerics.ye0,ce0,ck0,ck1] at this
  --> this : TT.ce R0.fo 0 + √(∑ x ∈ range (Numerics.mn 6), Numerics.mw 6 x * TT.ce R0.fo (6 + 1 + x) ^ 2) ≤ 168605903e-13
  exact this
lemma f_t1 (h : Facts) : TT.ho (R1.fo) 1 14 := h.2.2.2.2.2.2.2.2.2.2.2.2.2.2.2.2.2.2.2.2.2.2.2.2.2.2.2.2.2.2.2.2.2.2.2.2.2.2.2.2.2.2.2.2.2.2.2.1
lemma f_e1 (h : Facts) : (TT.he (R1.fo) 1 14) ≤ 0.0000028596048 := by
  have := h.2.2.2.2.2.2.2.2.2.2.2.2.2.2.2.2.2.2.2.2.2.2.2.2.2.2.2.2.2.2.2.2.2.2.2.2.2.2.2.2.2.2.2.2.2.2.2.2.1
  --> this : Numerics.ye1 ≤ 28596048e-13
  simp only [Numerics.ye1,ce1,ck0,ck1] at this
  --> this : TT.ce R1.fo 1 + √(∑ x ∈ range (Numerics.mn 14), Numerics.mw 14 x * TT.ce R1.fo (14 + 1 + x) ^ 2) ≤ 28596048e-13
  exact this
lemma f_t2 (h : Facts) : TT.fin (R2.fo) 2 2 0 := h.2.2.2.2.2.2.2.2.2.2.2.2.2.2.2.2.2.2.2.2.2.2.2.2.2.2.2.2.2.2.2.2.2.2.2.2.2.2.2.2.2.2.2.2.2.2.2.2.2.1
lemma f_e2 (h : Facts) : (TT.ce (R2.fo) 2) ≤ 0.0000011258592 := by
  have := h.2.2.2.2.2.2.2.2.2.2.2.2.2.2.2.2.2.2.2.2.2.2.2.2.2.2.2.2.2.2.2.2.2.2.2.2.2.2.2.2.2.2.2.2.2.2.2.2.2.2.1
  --> this : Numerics.ye2 ≤ 11258592e-13
  simp only [Numerics.ye2,ce2,ck0,ck1] at this
  --> this : TT.ce R2.fo 2 ≤ 11258592e-13
  exact this
lemma f_t3 (h : Facts) : TT.fin (R3.fo) 3 3 0 := h.2.2.2.2.2.2.2.2.2.2.2.2.2.2.2.2.2.2.2.2.2.2.2.2.2.2.2.2.2.2.2.2.2.2.2.2.2.2.2.2.2.2.2.2.2.2.2.2.2.2.2.1
lemma f_e3 (h : Facts) : (TT.ce (R3.fo) 3) ≤ 0.0000000840390 := by
  have := h.2.2.2.2.2.2.2.2.2.2.2.2.2.2.2.2.2.2.2.2.2.2.2.2.2.2.2.2.2.2.2.2.2.2.2.2.2.2.2.2.2.2.2.2.2.2.2.2.2.2.2.2.1
  --> this : Numerics.ye3 ≤ 840390e-13
  simp only [Numerics.ye3,ce3,ck0,ck1] at this
  --> this : TT.ce R3.fo 3 ≤ 840390e-13
  exact this
lemma f_t4 (h : Facts) : TT.fin (R4.fo) 4 4 0 := h.2.2.2.2.2.2.2.2.2.2.2.2.2.2.2.2.2.2.2.2.2.2.2.2.2.2.2.2.2.2.2.2.2.2.2.2.2.2.2.2.2.2.2.2.2.2.2.2.2.2.2.2.2.1
lemma f_e4 (h : Facts) : (TT.ce (R4.fo) 4) ≤ 0.000000052 := by
  have := h.2.2.2.2.2.2.2.2.2.2.2.2.2.2.2.2.2.2.2.2.2.2.2.2.2.2.2.2.2.2.2.2.2.2.2.2.2.2.2.2.2.2.2.2.2.2.2.2.2.2.2.2.2.2.1
  --> this : Numerics.ye4 ≤ 52e-9
  simp only [Numerics.ye4,ce4,ck0,ck1] at this
  --> this : TT.ce R4.fo 4 ≤ 52e-9
  exact this
lemma f_t5 (h : Facts) : TT.fin (R5.fo) 5 5 0 := h.2.2.2.2.2.2.2.2.2.2.2.2.2.2.2.2.2.2.2.2.2.2.2.2.2.2.2.2.2.2.2.2.2.2.2.2.2.2.2.2.2.2.2.2.2.2.2.2.2.2.2.2.2.2.2.1
lemma f_e5 (h : Facts) : (TT.ce (R5.fo) 5) ≤ 0.004631 := by
  have := h.2.2.2.2.2.2.2.2.2.2.2.2.2.2.2.2.2.2.2.2.2.2.2.2.2.2.2.2.2.2.2.2.2.2.2.2.2.2.2.2.2.2.2.2.2.2.2.2.2.2.2.2.2.2.2.2.1
  --> this : Numerics.ye5 ≤ 4631e-6
  simp only [Numerics.ye5,ce5,ck0,ck1] at this
  --> this : TT.ce R5.fo 5 ≤ 4631e-6
  exact this
lemma ipn {V} [NormedAddCommGroup V] [InnerProductSpace ℝ V] {x y : V} {a b : ℝ} (h : ‖x‖ ≤ a) (k : ‖y‖ ≤ b) : -(a*b) ≤ ⟪x,y⟫ ∧ ⟪x,y⟫ ≤ a*b :=
  abs_le.1 ((abs_real_inner_le_norm _ _).trans (mul_le_mul h k (norm_nonneg _) ((norm_nonneg _).trans h)))
lemma sqb {a b : ℝ} (h : a^2 ≤ b^2) (p : 0 ≤ b := by positivity) : a ≤ b := le_of_sq_le_sq h p
lemma nsb {V} [NormedAddCommGroup V] {x : V} {a : ℝ} (h : ‖x‖ ≤ a) : ‖x‖^2 ≤ a^2 := pow_le_pow_left₀ (norm_nonneg _) h 2
lemma expand {u v0 v : Vc} {Z0 Z K g p e : Kr} (n : ‖u‖=1) (b0 : Bk u v0 Z0) (b1 : Bk u v Z) (hp : p=tn u u+off u v0+Z0) (he : e=off u v+Z)
    (sK : st K=K) (hs : ‖v0‖ ≤ (7.35774e-08)) (hd : ‖p-tn u u-K‖ ≤ (1.95108e-05)) (hz : ‖ml K K‖ ≤ (5.55281e-02)^2) (hg : ‖ml (ml K K) K-g‖ ≤ (1.62852e-07)) (sv : ‖v‖ ≤ 5e-4) (sZ : ‖Z‖ ≤ 5e-4) :
    let R := ‖ml (p+e) (p+e)‖^2-(1+4*‖v‖^2+‖ml K K‖^2+4*⟪g,p-tn u u-K⟫+4*⟪g,e⟫)
    (-((2.24517e-01)*‖v‖^2+(1.10845e-06)*‖v‖+(1.27684e-11)+4*(1.62852e-07)*‖e‖) ≤ R) ∧ R ≤ (2.37120e-01)*‖v‖^2+(1.10845e-06)*‖v‖+(1.27684e-11)+4*(1.62852e-07)*‖e‖+(1.86342e-02)*((1.96583e-05)+‖Z‖)^2 := by
  intro R
  --> R : ℝ
  --> ⊢ -(0.224517 * ‖v‖ ^ 2 + 110845e-11 * ‖v‖ + 127684e-16 + 4 * 162852e-12 * ‖e‖) ≤ R ∧ R ≤ 0.237120 * ‖v‖ ^ 2 + 110845e-11 * ‖v‖ + 127684e-16 + 4 * 162852e-12 * ‖e‖ + 186342e-7 * (196583e-10 + ‖Z‖) ^ 2
  have b := b0.add b1
  --> b : Bk u (v0 + v) (Z0 + Z)
  have E : p+e=tn u u+off u (v0+v)+(Z0+Z) := by simp [hp,he,off]; /-> ⊢ (tn u) u + ((tn v0) u + (tn u) v0) + Z0 + ((tn v) u + (tn u) v + Z) = (tn u) u + ((tn v0) u + (tn v) u + ((tn u) v0 + (tn u) v)) + (Z0 + Z) -/ abel
  have F := b.F n; rw [← E] at F
  --> F : ‖(ml (p + e)) (p + e)‖ ^ 2 = 1 + 4 * ‖v0 + v‖ ^ 2 + 2 * (‖v0 + v‖ ^ 2) ^ 2 + 4 * ⟪v0 + v, (ap (Z0 + Z)) (v0 + v)⟫ + 4 * ‖(ap (Z0 + Z)) (v0 + v)‖ ^ 2 + ‖(ml (Z0 + Z)) (Z0 + Z)‖ ^ 2
  obtain ⟨D,hD⟩ : ∃ D, D=Z0+Z-K := ⟨_,rfl⟩
  have sD : st D=D := by rw [hD,map_sub,b.s,sK]
  rw [show Z0+Z=K+D by simp [hD],quart sK sD] at F
  --> F : ‖(ml (p + e)) (p + e)‖ ^ 2 = … + 4 * ⟪v0 + v, (ap (K + D)) (v0 + v)⟫ + 4 * ‖(ap (K + D)) (v0 + v)‖ ^ 2 + (‖(ml K) K‖ ^ 2 + 4 * ⟪(ml ((ml K) K)) K, D⟫ + 2 * ‖(ml K) D‖ ^ 2 + ‖(ml K) D + st ((ml K) D) + (ml D) D‖ ^ 2)
  have nD : ‖D‖ ≤ (1.96583e-05)+‖Z‖ := by
    rw [show D=p-tn u u-K-tn v0 u-tn u v0+Z by rw [hD,hp,off]; /-> ⊢ Z0 + Z - K = (tn u) u + ((tn v0) u + (tn u) v0) + Z0 - (tn u) u - K - (tn v0) u - (tn u) v0 + Z -/ abel]
    --> ⊢ ‖p - (tn u) u - K - (tn v0) u - (tn u) v0 + Z‖ ≤ 196583e-10 + ‖Z‖
    grw [norm_add_le,norm_sub_le,norm_sub_le,tnn,tnn,n,hd,hs]; /-> ⊢ 195108e-10 + 735774e-13 * 1 + 1 * 735774e-13 + ‖Z‖ ≤ 196583e-10 + ‖Z‖ -/ norm_num
  have mD : ‖D‖ ≤ 6e-4 := by linarith
  have O := opn sK (by norm_num) hz
  --> O : ∀ (Y : Kr), ‖(ml K) Y‖ ≤ 555281e-7 * ‖Y‖
  have Ov (v) : ‖ap K v‖ ≤ (5.55281e-02)*‖v‖ := by simpa [tnn,n] using O (tn v u)
  have nv : ‖v0+v‖ ≤ (7.35774e-08)+‖v‖ := by grw [norm_add_le,hs]
  have A : ‖ap (K+D) (v0+v)‖ ≤ ((5.55281e-02)+6e-4)*((7.35774e-08)+‖v‖) := by rw [map_add ap,LinearMap.add_apply]; grw [norm_add_le,Ov,apn,mD,nv]; /-> ⊢ 555281e-7 * (735774e-13 + ‖v‖) + 6e-4 * (735774e-13 + ‖v‖) ≤ (555281e-7 + 6e-4) * (735774e-13 + ‖v‖) -/ linarith
  have B : ‖ml K D+st (ml K D)+ml D D‖ ≤ (2*(5.55281e-02)+6e-4)*((1.96583e-05)+‖Z‖) := by grw [norm_add_le,norm_add_le,stn,O,mln,← nD]; /-> ⊢ 555281e-7 * ‖D‖ + 555281e-7 * ‖D‖ + ‖D‖ * ‖D‖ ≤ (2 * 555281e-7 + 6e-4) * ‖D‖ -/ nlinarith only [mD,norm_nonneg D]
  have C : ‖ml K D‖ ≤ (5.55281e-02)*((1.96583e-05)+‖Z‖) := by grw [O,nD]
  have Ku : ‖ap K u‖ ≤ (1.96583e-05) := by
    rw [show ap K u=v0-ap (p-tn u u-K) u by simp [hp,off,n,b0.o',b0.z]]; grw [norm_sub_le,apn,n,hs,hd]; /-> ⊢ 735774e-13 + 195108e-10 * 1 ≤ 196583e-10 -/ norm_num
  have K3 : ‖ap (ml (ml K K) K) u‖ ≤ (5.55281e-02)^2*(1.96583e-05) := by grw [apml,apn,hz,Ku]
  have s3 : st (ml (ml K K) K)=ml (ml K K) K := by simp [sK,mlas]
  generalize ml (ml K K) K=T at *
  --> T : Kr;  hg : ‖T - g‖ ≤ 162852e-12
  --> F : ‖(ml (p + e)) (p + e)‖ ^ 2 = … + (‖(ml K) K‖ ^ 2 + 4 * ⟪T, D⟫ + 2 * ‖(ml K) D‖ ^ 2 + …)
  --> K3 : ‖(ap T) u‖ ≤ 555281e-7 ^ 2 * 196583e-10;  s3 : st T = T
  have I : ⟪T,D⟫=⟪g,p-tn u u-K⟫+⟪g,e⟫+⟪T-g,p-tn u u-K⟫+⟪T-g,e⟫-2*⟪v0+v,ap T u⟫ := by
    rw [show D=p-tn u u-K+e-tn (v0+v) u-tn u (v0+v) by simp [hD,hp,he,off]; abel,inner_sub_right,inner_sub_right,inner_add_right,itn',itn',apadj T u,s3,inner_sub_left,inner_sub_left]; /-> ⊢ ⟪T, p - (tn u) u - K⟫ + ⟪T, e⟫ - ⟪v0 + v, (ap T) u⟫ - ⟪v0 + v, (ap T) u⟫ = ⟪g, p - (tn u) u - K⟫ + ⟪g, e⟫ + (⟪T, p - (tn u) u - K⟫ - ⟪g, p - (tn u) u - K⟫) + (⟪T, e⟫ - ⟪g, e⟫) - 2 * ⟪v0 + v, (ap T) u⟫ -/ ring
  have Q := mul_le_mul (nsb nv) (nsb (show ‖v0+v‖ ≤ 6e-4 by linarith)) (sq_nonneg _) (sq_nonneg _)
  --> Q : ‖v0 + v‖ ^ 2 * ‖v0 + v‖ ^ 2 ≤ (735774e-13 + ‖v‖) ^ 2 * 6e-4 ^ 2
  simp only [R]; constructor <;>
  linarith only [F,I,Q,ipn nv A,nsb A,nsb B,nsb C,ipn nv K3,ipn hg hd,ipn hg (le_refl ‖e‖),norm_add_sq_real v0 v,nsb hs,ipn hs (le_refl ‖v‖),norm_nonneg v,sq_nonneg ‖v‖,sq_nonneg ‖v0‖,sq_nonneg (‖v0+v‖^2),sq_nonneg ‖ap (K+D) (v0+v)‖,sq_nonneg ‖ml K D‖,sq_nonneg ‖ml K D+st (ml K D)+ml D D‖,sq_nonneg ((1.96583e-05)+‖Z‖)]
lemma good {E : ℝ} {u : Vc} {K g p c : Kr} (n : ‖u‖=1) (C : Coer E u (0.04737) (0.16205) (1.76)) (mp : p∈Sm) (mc : c∈Sm) (sp : st p=p) (l : ⟪u,ap p u⟫=1)
    (sK : st K=K) (hs : ‖ap p u-u‖ ≤ (7.35774e-08)) (hd : ‖p-tn u u-K‖ ≤ (1.95108e-05)) (hg : ‖ml (ml K K) K-g‖ ≤ (1.62852e-07))
    (r0 : ∀ e∈Sm, st e=e → |hq E p e| ≤ (1.72325e-05)*kn e) (r1 : ∀ e∈Sm, st e=e → |hq E c e-(0.995265826741)*⟪p,e⟫+⟪g,e⟫+(0.999999999997)*⟪u,ap e u⟫| ≤ (2.91761e-06)*kn e)
    (pp : |hq E p p| ≤ 1e-11) (pc : |hq E p c-(0.00000000000048744)| ≤ 1e-15) (cp : |⟪c,p⟫| ≤ 5e-5) (cc : ‖c‖ ≤ 0.05) (np : |‖p‖^2-(1.00476624392256458)| ≤ 1e-15)
    (gp : |⟪g,p-tn u u-K⟫-(8.1115E-13)| ≤ 3e-15) (kk : |‖ml K K‖^2-(0.000009506439339179)| ≤ (6.37792e-13)) : Good E u p c (0.990544644620463) (0.990544653847057) := by
  intro w s w0 ms ss l1 q1 q2 q3
  --> w : ℝ;  s : Kr;  w0 : 0 ≤ w;  ms : s ∈ Sm;  ss : st s = s;  l1 : ⟪u, (ap s) u⟫ = 1
  --> q1 : ((hq E) s) s + w * ⟪s, s⟫ ≤ 1e-20;  q2 : |((hq E) p) s + w * ⟪p, s⟫| ≤ 1e-20
  --> q3 : |((hq E) c) s + w * ⟪c, s⟫| ≤ 1e-20
  --> ⊢ 0.990544644620463 * (‖s‖ ^ 2) ^ 2 ≤ ‖(ml s) s‖ ^ 2 ∧ ‖(ml s) s‖ ^ 2 ≤ 0.990544653847057 * (‖s‖ ^ 2) ^ 2
  obtain ⟨e,rfl⟩ : ∃ e, s=p+e := ⟨s-p,by simp⟩
  --> ⊢ 0.990544644620463 * (‖p + e‖ ^ 2) ^ 2 ≤ ‖(ml (p + e)) (p + e)‖ ^ 2 ∧ ‖(ml (p + e)) (p + e)‖ ^ 2 ≤ 0.990544653847057 * (‖p + e‖ ^ 2) ^ 2
  have me := (Sm.add_mem_iff_right mp).1 ms
  --> me : e ∈ Sm
  have se : st e=e := by simpa [sp] using ss
  have le : ⟪u,ap e u⟫=0 := by simpa [inner_add_right,l] using l1
  obtain ⟨v0,Z0,b0,hp,h0⟩ := exB n sp l
  --> v0 : Vc;  Z0 : Kr;  b0 : Bk u v0 Z0;  hp : p = 1 • (tn u) u + off u v0 + Z0
  --> h0 : v0 = (ap p) u - 1 • u
  obtain ⟨v,Z,b1,he,h1⟩ := exB n se le
  --> v : Vc;  Z : Kr;  b1 : Bk u v Z;  he : e = 0 • (tn u) u + off u v + Z;  h1 : v = (ap e) u - 0 • u
  have i0 := b0.ip n b0 1 1; have i1 := b0.ip n b1 1 0; have i2 := b1.ip n b1 0 0
  --> i0 : ⟪1 • (tn u) u + off u v0 + Z0, 1 • (tn u) u + off u v0 + Z0⟫ = 1 * 1 + 2 * ⟪v0, v0⟫ + ⟪Z0, Z0⟫
  --> i1 : ⟪1 • (tn u) u + off u v0 + Z0, 0 • (tn u) u + off u v + Z⟫ = 1 * 0 + 2 * ⟪v0, v⟫ + ⟪Z0, Z⟫
  --> i2 : ⟪0 • (tn u) u + off u v + Z, 0 • (tn u) u + off u v + Z⟫ = 0 * 0 + 2 * ⟪v, v⟫ + ⟪Z, Z⟫
  simp only [← hp,← he,real_inner_self_eq_norm_sq] at i0 i1 i2
  --> i0 : ‖p‖ ^ 2 = 1 * 1 + 2 * ‖v0‖ ^ 2 + ‖Z0‖ ^ 2;  i1 : ⟪p, e⟫ = 1 * 0 + 2 * ⟪v0, v⟫ + ⟪Z0, Z⟫
  --> i2 : ‖e‖ ^ 2 = 0 * 0 + 2 * ‖v‖ ^ 2 + ‖Z‖ ^ 2
  simp only [one_smul,zero_smul,sub_zero,zero_add] at hp he h0 h1
  --> hp : p = (tn u) u + off u v0 + Z0;  he : e = off u v + Z;  h0 : v0 = (ap p) u - u;  h1 : v = (ap e) u
  rw [← h0] at hs
  --> hs : ‖v0‖ ≤ 735774e-13
  replace r0 := r0 e me se; replace r1 := r1 e me se; replace C := C e me
  --> r0 : |((hq E) p) e| ≤ 172325e-10 * kn e
  --> r1 : |((hq E) c) e - 0.995265826741 * ⟪p, e⟫ + ⟪g, e⟫ + 0.999999999997 * ⟪u, (ap e) u⟫| ≤ 291761e-11 * kn e
  --> C : 4737e-5 * ((kin e) e + ‖e‖ ^ 2) + 0.16205 * sgm u e + 1.76 * (‖e‖ ^ 2 - sgm u e) - 30 * ⟪u, (ap e) u⟫ ^ 2 ≤ ((hq E) e) e
  have k2 : kin e e+‖e‖^2=kn e^2 := (sq_sqrt (add_nonneg (kin0 e) (sq_nonneg _))).symm
  rw [k2,le,sgm,se,← h1,i2] at C; rw [le] at r1
  --> r1 : |((hq E) c) e - 0.995265826741 * ⟪p, e⟫ + ⟪g, e⟫ + 0.999999999997 * 0| ≤ 291761e-11 * kn e
  --> C : 4737e-5 * kn e ^ 2 + 0.16205 * (‖v‖ ^ 2 + ‖v‖ ^ 2) + 1.76 * (0 * 0 + 2 * ‖v‖ ^ 2 + ‖Z‖ ^ 2 - (‖v‖ ^ 2 + ‖v‖ ^ 2)) - 30 * 0 ^ 2 ≤ ((hq E) e) e
  have k0 := kn0 e; have k1 := kn1 e; generalize kn e=k at *
  --> k : ℝ;  r0 : |((hq E) p) e| ≤ 172325e-10 * k
  --> r1 : |((hq E) c) e - 0.995265826741 * ⟪p, e⟫ + ⟪g, e⟫ + 0.999999999997 * 0| ≤ 291761e-11 * k
  --> C : 4737e-5 * k ^ 2 + 0.16205 * (‖v‖ ^ 2 + ‖v‖ ^ 2) + … - 30 * 0 ^ 2 ≤ ((hq E) e) e
  --> k2 : (kin e) e + ‖e‖ ^ 2 = k ^ 2;  k0 : 0 ≤ k;  k1 : ‖e‖ ≤ k
  have q4 := mul_nonneg w0 (real_inner_self_nonneg (x:=p+e))
  --> q4 : 0 ≤ w * ⟪p + e, p + e⟫
  simp only [map_add,LinearMap.add_apply,hqs E me mp,hqs E mc mp,inner_add_left,inner_add_right,real_inner_comm p e,real_inner_self_eq_norm_sq] at q1 q2 q3
  --> q1 : ((hq E) p) p + ((hq E) p) e + (((hq E) p) e + ((hq E) e) e) + w * (‖p‖ ^ 2 + ⟪p, e⟫ + (⟪p, e⟫ + ‖e‖ ^ 2)) ≤ 1e-20
  --> q2 : |((hq E) p) p + ((hq E) p) e + w * (‖p‖ ^ 2 + ⟪p, e⟫)| ≤ 1e-20
  --> q3 : |((hq E) p) c + ((hq E) c) e + w * (⟪c, p⟫ + ⟪c, e⟫)| ≤ 1e-20
  simp only [inner_add_left,inner_add_right,real_inner_comm p e] at q4; simp only [real_inner_self_eq_norm_sq] at q4
  --> q4 : 0 ≤ w * (‖p‖ ^ 2 + ⟪p, e⟫ + (⟪p, e⟫ + ‖e‖ ^ 2))
  rw [abs_le] at r0 r1 pp pc cp np gp kk q2 q3
  --> pp : -1e-11 ≤ ((hq E) p) p ∧ ((hq E) p) p ≤ 1e-11
  --> pc : -1e-15 ≤ ((hq E) p) c - 48744e-17 ∧ ((hq E) p) c - 48744e-17 ≤ 1e-15
  --> cp : -5e-5 ≤ ⟪c, p⟫ ∧ ⟪c, p⟫ ≤ 5e-5
  --> np : -1e-15 ≤ ‖p‖ ^ 2 - 1.00476624392256458 ∧ ‖p‖ ^ 2 - 1.00476624392256458 ≤ 1e-15
  --> gp : -3e-15 ≤ ⟪g, p - (tn u) u - K⟫ - 81115e-17 ∧ ⟪g, p - (tn u) u - K⟫ - 81115e-17 ≤ 3e-15
  --> kk : -637792e-18 ≤ ‖(ml K) K‖ ^ 2 - 9506439339179e-18 ∧ ‖(ml K) K‖ ^ 2 - 9506439339179e-18 ≤ 637792e-18
  --> r0 : -(172325e-10 * k) ≤ ((hq E) p) e ∧ ((hq E) p) e ≤ 172325e-10 * k
  --> r1 : -(291761e-11 * k) ≤ … ∧ ((hq E) c) e - 0.995265826741 * ⟪p, e⟫ + ⟪g, e⟫ + 0.999999999997 * 0 ≤ 291761e-11 * k
  --> q2 : -1e-20 ≤ … ∧ ((hq E) p) p + ((hq E) p) e + w * (‖p‖ ^ 2 + ⟪p, e⟫) ≤ 1e-20
  --> q3 : -1e-20 ≤ … ∧ ((hq E) p) c + ((hq E) c) e + w * (⟪c, p⟫ + ⟪c, e⟫) ≤ 1e-20
  have v2 := sq_nonneg ‖v‖; have z2 := sq_nonneg ‖Z‖
  --> v2 : 0 ≤ ‖v‖ ^ 2;  z2 : 0 ≤ ‖Z‖ ^ 2
  have kb : k ≤ 1e-3 := by linarith only [C,q1,q4,r0,pp,v2,z2,sq_nonneg (k-1e-3)]
  have eb := k1.trans kb
  --> eb : ‖e‖ ≤ 1e-3
  have vb : ‖v‖ ≤ 5e-4 := sqb (by linarith only [C,q1,q4,r0,pp,v2,z2,kb,sq_nonneg k])
  have zb : ‖Z‖ ≤ 5e-4 := sqb (by linarith only [C,q1,q4,r0,pp,v2,z2,kb,sq_nonneg k])
  have x0 := ipn hs (le_refl ‖v‖)
  --> x0 : -(735774e-13 * ‖v‖) ≤ ⟪v0, v⟫ ∧ ⟪v0, v⟫ ≤ 735774e-13 * ‖v‖
  have x1 := ipn (sqb (by linarith only [i0,np,sq_nonneg ‖v0‖]) : ‖Z0‖ ≤ 0.07) (le_refl ‖Z‖)
  --> x1 : -(7e-2 * ‖Z‖) ≤ ⟪Z0, Z⟫ ∧ ⟪Z0, Z⟫ ≤ 7e-2 * ‖Z‖
  have xl := mul_le_mul_of_nonneg_left (by linarith only [i1,x0,x1,vb,zb] : -1e-4 ≤ ⟪p,e⟫) w0
  --> xl : w * -1e-4 ≤ w * ⟪p, e⟫
  have wb : w ≤ (1.72325e-05)*k+2e-11 := by linarith only [q2,r0,pp,xl,w0,mul_le_mul_of_nonneg_left np.1 w0]
  have M : (0.04737)*k^2+(0.16205)*2*‖v‖^2+(1.76)*‖Z‖^2 ≤ 1.0001*(1.72325e-05)*k+3e-15 := by linarith only [C,q1,q2,xl,wb,r0,mul_nonneg w0 (sq_nonneg ‖e‖)]
  have c1 := mul_le_mul_of_nonneg_left (by linarith only [cp,ipn cc eb] : ⟪c,p⟫+⟪c,e⟫ ≤ 1e-4) w0
  --> c1 : w * (⟪c, p⟫ + ⟪c, e⟫) ≤ w * 1e-4
  have c2 := mul_le_mul_of_nonneg_left (by linarith only [cp,ipn cc eb] : -1e-4 ≤ ⟪c,p⟫+⟪c,e⟫) w0
  --> c2 : w * -1e-4 ≤ w * (⟪c, p⟫ + ⟪c, e⟫)
  have X := expand n b0 b1 hp he sK hs hd (sqb (by linarith only [kk])) hg vb zb
  --> X : have R := ‖(ml (p + e)) (p + e)‖ ^ 2 - (1 + 4 * ‖v‖ ^ 2 + ‖(ml K) K‖ ^ 2 + 4 * ⟪g, p - (tn u) u - K⟫ + 4 * ⟪g, e⟫); -(0.224517 * ‖v‖ ^ 2 + 110845e-11 * ‖v‖ + 127684e-16 + 4 * 162852e-12 * ‖e‖) ≤ R ∧ R ≤ 0.237120 * ‖v‖ ^ 2 + 110845e-11 * ‖v‖ + 127684e-16 + 4 * 162852e-12 * ‖e‖ + 186342e-7 * (196583e-10 + ‖Z‖) ^ 2
  have N := norm_add_sq_real p e
  --> N : ‖p + e‖ ^ 2 = ‖p‖ ^ 2 + 2 * ⟪p, e⟫ + ‖e‖ ^ 2
  have Y : (‖p+e‖^2-(1.00476624392256458))^2 ≤ (0.141*‖Z‖+0.002*‖v‖+1e-15)^2 := by
    apply sq_le_sq' <;> linarith only [N,np,i1,i2,x0,x1,v2,z2,norm_nonneg v,norm_nonneg Z,mul_le_mul_of_nonneg_left vb (norm_nonneg v),mul_le_mul_of_nonneg_left zb (norm_nonneg Z)]
  simp only [] at X
  --> X : … ≤ ‖(ml (p + e)) (p + e)‖ ^ 2 - (1 + 4 * ‖v‖ ^ 2 + ‖(ml K) K‖ ^ 2 + 4 * ⟪g, p - (tn u) u - K⟫ + 4 * ⟪g, e⟫) ∧ ‖(ml (p + e)) (p + e)‖ ^ 2 - (1 + 4 * ‖v‖ ^ 2 + ‖(ml K) K‖ ^ 2 + 4 * ⟪g, p - (tn u) u - K⟫ + 4 * ⟪g, e⟫) ≤ …
  have s := sq_nonneg (‖Z‖-‖v‖)
  --> s : 0 ≤ (‖Z‖ - ‖v‖) ^ 2
  constructor
  --> ⊢ 0.990544644620463 * (‖p + e‖ ^ 2) ^ 2 ≤ ‖(ml (p + e)) (p + e)‖ ^ 2
  · linarith only [X.1,N,Y,M,c1,c2,wb,q3,r1,pc,np,gp,kk,i1,i2,x0,x1,k1,k0,s,v2,z2,vb,zb,sq_nonneg (k-(2.95795e-04)),sq_nonneg (‖v‖-(3.37380e-06)),sq_nonneg (‖Z‖-(0.00000e+00))]
  --> ⊢ ‖(ml (p + e)) (p + e)‖ ^ 2 ≤ 0.990544653847057 * (‖p + e‖ ^ 2) ^ 2
  · linarith only [X.2,N,sq_nonneg (‖p+e‖^2-(1.00476624392256458)),M,c1,c2,wb,q3,r1,pc,np,gp,kk,i1,i2,x0,x1,k1,k0,v2,z2,vb,zb,sq_nonneg (k-(3.37323e-04)),sq_nonneg (‖v‖-(3.61483e-05)),sq_nonneg (‖Z‖-(1.06314e-07))]
lemma Os.unit {u : Os} (o : u.ok) (h : 0<u.dot u) : ‖(u.sca (1/√(u.dot u))).V‖=1 := by
  rw [scaV,norm_smul_of_nonneg (by positivity),norm_eq_sqrt_real_inner,ip o o]; /-> ⊢ 1 / √(u.dot u) * √(u.dot u) = 1 -/ field_simp
lemma Os.ok.sca {u : Os} (o : u.ok) (x) : (u.sca x).ok := o
lemma rootT : TT.Root R0.fo 0 ∧ TT.Root R1.fo 1 ∧ TT.Root R2.fo 2 ∧ TT.Root R3.fo 3 ∧ TT.Root R4.fo 4 ∧ TT.Root R5.fo 5 := by
  refine ⟨?_,?_,?_,?_,?_,?_⟩ <;> exact ⟨rfl,fun _ => rfl,fun _ => rfl⟩
section
variable (h : Facts)
include h
lemma ou : Ou.ok := (f_oUr h).sca _
lemma nu : ‖Ou.V‖=1 := Os.unit (f_oUr h) (f_pOu h)
lemma theCoer : Coer (-10.453040657968) Ou.V (0.04737) (0.16205) (1.76) := by
  have or : Wr.ok := ((f_oWa h).sca _).cat ((f_oWb h).sca _)
  have ow : Ow.ok := or.sca _
  have nw : ‖Ow.V‖=1 := Os.unit or (f_pOw h)
  have uw : ⟪Ou.V,Ow.V⟫=0 := by
    simp only [Ow,Wr,Os.scaV,Os.catV,inner_add_right,real_inner_smul_right,Os.ip (ou h) (f_oWa h),Os.ip (ou h) (f_oWb h)]; /-> ⊢ 1 / √(((Wa.sca (Ou.dot Wb)).cat (Wb.sca (-Ou.dot Wa))).dot ((Wa.sca (Ou.dot Wb)).cat (Wb.sca (-Ou.dot Wa)))) * (Ou.dot Wb * Ou.dot Wa + -Ou.dot Wa * Ou.dot Wb) = 0 -/ ring
  obtain ⟨g,i,e⟩ := (f_oLX h).is.dbl.sq
  --> g : Kr;  i : LX.dbl.sq.Is g;  e : sy g = (ml (sy LX.K)) (st (sy LX.K))
  have b := (Tr.l2 (L:=R5) (((((mLI (f_oMU h).U (f_oMS h)).1.is.cat ((Os.tenI (f_oF1 h) (f_oF1 h)).sca _)).cat ((Os.tenI (f_oF2 h) (f_oF2 h)).sca _)).cat ((f_oLX h).is.sca _)).cat i) rootT.2.2.2.2.2 (f_t5 h)).trans (f_e5 h)
  --> b : ‖sy ((mL MU.U MS).K + -1 • (tn F1.V) F1.V + -1 • (tn F2.V) F2.V + -2 • LX.K + g)‖ ≤ 4631e-6
  have O := cert (l1:=O1) (l2:=O2) (e:=(0.004631)) (f_oMU h).U (f_oMS h) (by norm_num) (by norm_num) (f_sj h) (((ou h).sca _).cat (ow.sca _)) (ow.sca _) (f_oF1 h) (f_oF2 h) (f_nF1 h) (f_nF2 h) (f_uw h) (f_sup h) (stsy LX.K) (by norm_num)
    (le_of_eq_of_le (congrArg norm (by simp only [map_add,map_smul,e,stsy,sye (sttn _ _)]; module)) b)
  --> O : OE MU.U.V O1.V O2.V ((1.00034 + 4631e-6) * 0.946) ((1.00034 + 4631e-6) * 3.0699)
  simp only [O1,O2,Os.catV,Os.scaV] at O
  --> O : OE MU.U.V (1.6436 • Ou.V + -0.2058 • Ow.V) (0.6938 • Ow.V) ((1.00034 + 4631e-6) * 0.946) ((1.00034 + 4631e-6) * 3.0699)
  refine coer (G:=(3.03534)) (f_oMU h) (f_uj h) O (by simp [nu h]) (by simp [nw]) uw (by norm_num) (by norm_num) (by norm_num) (fun x y => by unfold qf; linarith only [sq_nonneg (y+(14098098161/31311283599)*x),sq_nonneg x]) fun a b c d => ?_
  --> a b c d : ℝ  ⊢ (long)
  have I0 := Os.tenI (ou h) ow; have I1 := Os.tenI ow (ou h); have I2 := Os.tenI ow ow
  --> I0 : (Ou.ten Ow).Is ((tn Ou.V) Ow.V);  I1 : (Ow.ten Ou).Is ((tn Ow.V) Ou.V)
  --> I2 : (Ow.ten Ow).Is ((tn Ow.V) Ow.V)  ⊢ (long)
  have r0 := f_R00 h; have r1 := f_R10 h; have r2 := f_R20 h; have r3 := f_R22 h
  --> r0 : |Ls.dot fR (Ou.ten Ow) (Ou.ten Ow) - 1.6149| ≤ 2e-4
  --> r1 : |Ls.dot fR (Ow.ten Ou) (Ou.ten Ow) - -0.12053| ≤ 2e-4
  --> r2 : |Ls.dot fR (Ow.ten Ow) (Ou.ten Ow) - -0.13088| ≤ 2e-4
  --> r3 : |Ls.dot fR (Ow.ten Ow) (Ow.ten Ow) - 1.23842| ≤ 2e-4  ⊢ (long)
  rw [I0.dot I0 rR] at r0; rw [I1.dot I0 rR] at r1; rw [I2.dot I0 rR] at r2; rw [I2.dot I2 rR] at r3
  --> r0 : |((innerₗ Kr ∘ₗ mr (ch 6)) ((tn Ou.V) Ow.V)) ((tn Ou.V) Ow.V) - 1.6149| ≤ 2e-4
  --> r1 : |((innerₗ Kr ∘ₗ mr (ch 6)) ((tn Ow.V) Ou.V)) ((tn Ou.V) Ow.V) - -0.12053| ≤ 2e-4
  --> r2 : |((innerₗ Kr ∘ₗ mr (ch 6)) ((tn Ow.V) Ow.V)) ((tn Ou.V) Ow.V) - -0.13088| ≤ 2e-4
  --> r3 : |((innerₗ Kr ∘ₗ mr (ch 6)) ((tn Ow.V) Ow.V)) ((tn Ow.V) Ow.V) - 1.23842| ≤ 2e-4  ⊢ (long)
  simp only [LinearMap.comp_apply,innerₗ_apply_apply] at r0 r1 r2 r3
  --> r0 : |⟪(mr (ch 6)) ((tn Ou.V) Ow.V), (tn Ou.V) Ow.V⟫ - 1.6149| ≤ 2e-4
  --> r1 : |⟪(mr (ch 6)) ((tn Ow.V) Ou.V), (tn Ou.V) Ow.V⟫ - -0.12053| ≤ 2e-4
  --> r2 : |⟪(mr (ch 6)) ((tn Ow.V) Ow.V), (tn Ou.V) Ow.V⟫ - -0.13088| ≤ 2e-4
  --> r3 : |⟪(mr (ch 6)) ((tn Ow.V) Ow.V), (tn Ow.V) Ow.V⟫ - 1.23842| ≤ 2e-4  ⊢ (long)
  generalize Ou.V=u at *; generalize Ow.V=w at *
  --> u w : Vc;  nw : ‖w‖ = 1;  I2 : (Ow.ten Ow).Is ((tn w) w)
  --> r3 : |⟪(mr (ch 6)) ((tn w) w), (tn w) w⟫ - 1.23842| ≤ 2e-4;  uw : ⟪u, w⟫ = 0
  --> O : OE MU.U.V (1.6436 • u + -0.2058 • w) (0.6938 • w) ((1.00034 + 4631e-6) * 0.946) ((1.00034 + 4631e-6) * 3.0699)
  --> I0 : (Ou.ten Ow).Is ((tn u) w);  I1 : (Ow.ten Ou).Is ((tn w) u)
  --> r0 : |⟪(mr (ch 6)) ((tn u) w), (tn u) w⟫ - 1.6149| ≤ 2e-4
  --> r1 : |⟪(mr (ch 6)) ((tn w) u), (tn u) w⟫ - -0.12053| ≤ 2e-4
  --> r2 : |⟪(mr (ch 6)) ((tn w) w), (tn u) w⟫ - -0.13088| ≤ 2e-4
  --> ⊢ ∃ x y z, qf 1.6436 (-0.2058) 0.6938 a b + qf 1.6436 (-0.2058) 0.6938 c d + qf 1.6436 (-0.2058) 0.6938 a c + qf 1.6436 (-0.2058) 0.6938 b d + 0.16205 * (2 * a ^ 2 + b ^ 2 + c ^ 2) + 1.76 * (d ^ 2 - a ^ 2) + ⟪(mr (ch 6)) (x • (tn u) w + y • (tn w) u + z • (tn w) w), x • (tn u) w + y • (tn w) u + z • (tn w) w⟫ ≤ 30 * a ^ 2 + 3.03534 * (a ^ 2 + b ^ 2 + c ^ 2 + d ^ 2) + 2 * (x * b + y * c + z * d)
  have s (f g) : ⟪mr (ch 6) f,g⟫=⟪mr (ch 6) g,f⟫ := by simp only [ipd,mra,mul_right_comm]
  have t (a b c d) : ⟪mr (ch 6) (tn a b),tn c d⟫=⟪mr (ch 6) (tn b a),tn d c⟫ := by
    rw [ipd,ipd,← isw]; /-> ⊢ ∫ (x : X), ((mr (ch 6)) ((tn a) b)) (x.2, x.1) * ((tn c) d) (x.2, x.1) = ∫ (x : X), ((mr (ch 6)) ((tn b) a)) x * ((tn d) c) x -/ simp [ch,cl,cm,cz,Ch.r,Ch.v,← sub_eq_add_neg,norm_sub_rev,mul_comm]
  have m {r : ℝ} (h : |r| ≤ 0.0002) (x y : ℝ) : r*x*y ≤ 0.0001*(x^2+y^2) := by
    rw [abs_le] at h; /-> h : -2e-4 ≤ r ∧ r ≤ 2e-4 -/ linarith only [mul_le_mul_of_nonneg_left h.1 (sq_nonneg (x-y)),mul_le_mul_of_nonneg_left h.2 (sq_nonneg (x+y))]
  have R (x y z : ℝ) : ⟪mr (ch 6) (x•tn u w+y•tn w u+z•tn w w),x•tn u w+y•tn w u+z•tn w w⟫ ≤ (1.61490)*(x^2+y^2)+2*(-0.12053)*x*y+2*(-0.13088)*(x+y)*z+(1.23842)*z^2+0.0006*(x^2+y^2+z^2) := by
    simp only [map_add,map_smul,inner_add_left,inner_add_right,real_inner_smul_left,real_inner_smul_right]
    rw [t w u w u,s (tn u w) (tn w u),s (tn u w) (tn w w),s (tn w u) (tn w w),t w w w u]
    linarith only [m r0 x x,m r0 y y,m r1 x y,m r2 x z,m r2 y z,m r3 z z]
  refine ⟨(393*b/625 + 527*c/10000 + 9*d/125),(527*b/10000 + 393*c/625 + 9*d/125),(9*b/125 + 9*c/125 + 8223*d/10000),?_⟩
  unfold qf; linarith only [R (393*b/625 + 527*c/10000 + 9*d/125) (527*b/10000 + 393*c/625 + 9*d/125) (9*b/125 + 9*c/125 + 8223*d/10000),sq_nonneg (a + 42294294483*b/3633347153428 + 42294294483*c/3633347153428),sq_nonneg (b + 443316040510380445088853*c/2470872018045102428051222 + 1863652880249632231786080*d/1235436009022551214025611),sq_nonneg (c + 745461152099852892714432*d/582837611711096574628015),sq_nonneg (d)]
lemma result : Claim (0.037821384611771) ∧ ¬Claim (0.037821421518149) := by
  have n := nu h
  --> n : ‖Ou.V‖ = 1
  have IP : LP.Is _ := Os.tenI (ou h) (ou h)
  --> IP : LP.Is ((tn Ou.V) Ou.V)
  have dP {L : Ls} {f} (i : L.Is f) : Ls.dot fS LP L=⟪Ou.V,ap (sy f) Ou.V⟫ := by rw [IP.dot i rS,← itn',syi _ (sttn _ _),real_inner_comm]; /-> ⊢ ((innerₗ Kr) ((tn Ou.V) Ou.V)) f = ⟪(tn Ou.V) Ou.V, f⟫ -/ rfl
  obtain ⟨p,Ip,l⟩ : ∃ p, Lp.Is p ∧ ⟪Ou.V,ap (sy p) Ou.V⟫=1 := ⟨_,(f_oLr h).is.sca _,by
    --> ⊢ ⟪Ou.V, (ap (sy ((1 / lam) • Lr.K))) Ou.V⟫ = 1
    simp only [map_smul,LinearMap.smul_apply,real_inner_smul_right,← dP (f_oLr h).is]; /-> ⊢ 1 / lam * Ls.dot fS LP Lr = 1 -/ exact one_div_mul_cancel (f_pl h).ne'⟩
  have Ic := (f_oLc h).is; have IK := (f_oLK h).is; have IG := (f_oLG h).is; have Ig := (f_oLg h).is
  --> Ic : Lc.Is Lc.K;  IK : LK.Is LK.K;  IG : LG.Is LG.K;  Ig : Lg.Is Lg.K
  generalize Lc.K=c at Ic; generalize LK.K=K at IK; generalize LG.K=G at IG; generalize Lg.K=g at Ig
  --> c : Kr;  Ic : Lc.Is c;  K : Kr;  IK : LK.Is K;  G : Kr;  IG : LG.Is G;  g : Kr;  Ig : Lg.Is g
  obtain ⟨k2,I2,e2⟩ := IK.dbl.sq; rw [stsy] at e2
  --> k2 : Kr;  I2 : LK.dbl.sq.Is k2;  e2 : sy k2 = (ml (sy K)) (sy K)
  obtain ⟨r0,I0,l0⟩ := Lf.b (-10.453040657968) Ip (f_oD0 h); obtain ⟨r1,I1,l1⟩ := Lf.b (-10.453040657968) Ic (f_oD1 h)
  --> r0 : Kr;  I0 : (D0.ls Lp).Is r0
  --> l0 : ∀ e ∈ Sm, st e = e → |((hq (-10.453040657968)) (sy p)) e - ⟪r0, e⟫| ≤ D0.er Lp (-10.453040657968) * kn e
  --> r1 : Kr;  I1 : (D1.ls Lc).Is r1
  --> l1 : ∀ e ∈ Sm, st e = e → |((hq (-10.453040657968)) (sy c)) e - ⟪r1, e⟫| ≤ D1.er Lc (-10.453040657968) * kn e
  have t0 (e) := Tr.h1 (L:=R0) (e:=e) I0 rootT.1 (f_t0 h)
  --> t0 : ∀ e ∈ Sm, st e = e → |⟪r0, e⟫| ≤ TT.he R0.fo 0 6 * kn e
  have t1 (e) := Tr.h1 (L:=R1) (e:=e) (((I1.cat (Ip.sca _)).cat Ig).cat (IP.sca _)) rootT.2.1 (f_t1 h)
  --> t1 : ∀ e ∈ Sm, st e = e → |⟪r1 + -0.995265826741 • p + g + 0.999999999997 • (tn Ou.V) Ou.V, e⟫| ≤ TT.he R1.fo 1 14 * kn e
  have t2 := (Tr.l2 (L:=R2) (I2.cat (IG.sca _)) rootT.2.2.1 (f_t2 h)).trans (f_e2 h)
  --> t2 : ‖sy (k2 + -1 • G)‖ ≤ 11258592e-13
  have t3 := (Tr.l2 (L:=R3) ((IG.dbl.cp IK.dbl).cat (Ig.sca _)) rootT.2.2.2.1 (f_t3 h)).trans (f_e3 h)
  --> t3 : ‖sy ((ml (sy G)) (st (sy K)) + -1 • g)‖ ≤ 840390e-13
  have t4 := (Tr.l2 (L:=R4) ((Ip.dbl.cp (Os.tenI (f_oOg h) (ou h))).cat ((Os.tenI (ou h) (f_oOg h)).sca _)) rootT.2.2.2.2.1 (f_t4 h)).trans (f_e4 h)
  --> t4 : ‖sy ((ml (sy p)) (st ((tn Og.V) Ou.V)) + -1 • (tn Ou.V) Og.V)‖ ≤ 52e-9
  simp only [neg_one_smul,← sub_eq_add_neg,stsy,sttn,mltn] at t2 t3 t4
  --> t2 : ‖sy (k2 - G)‖ ≤ 11258592e-13;  t3 : ‖sy ((ml (sy G)) (sy K) - g)‖ ≤ 840390e-13
  --> t4 : ‖sy ((tn ((ap (sy p)) Ou.V)) Og.V - (tn Ou.V) Og.V)‖ ≤ 52e-9
  rw [map_sub,e2] at t2; rw [← LinearMap.map_sub₂] at t4
  --> t2 : ‖(ml (sy K)) (sy K) - sy G‖ ≤ 11258592e-13
  --> t4 : ‖sy ((tn ((ap (sy p)) Ou.V - Ou.V)) Og.V)‖ ≤ 52e-9
  have pp := f_ppv h; have hpp := f_hppv h; have hcp := f_hcpv h; have cp := f_cpv h; have cc := f_ccv h; have kk := f_kkv h; have pk := f_pkv h; have uk := f_ukv h
  --> pp : |Ls.dt (fY fS) Lp - 1.00476624392256458| ≤ 1e-15
  --> hpp : |Ls.dt (fY (fH (-10.453040657968))) Lp - -62763e-17| ≤ 1e-15
  --> hcp : |Ls.dot (fY (fH (-10.453040657968))) Lp Lc - 48744e-17| ≤ 1e-15
  --> cp : |Ls.dot (fY fS) Lc Lp - -2268189e-17| ≤ 1e-15
  --> cc : |Ls.dt (fY fS) Lc - 20768971011804e-17| ≤ 1e-15
  --> kk : |Ls.dt (fY fS) LK - 476624354259031e-17| ≤ 1e-15
  --> pk : |Ls.dot (fY fS) Lp LK - 476624332709026e-17| ≤ 1e-15
  --> uk : |Ls.dot fS LP LK - -21516397e-17| ≤ 1e-15
  have gp := f_gpv h; have gu := f_guv h; have gk := f_gkv h; have GG := f_GGv h; have G2 := f_G2v h
  --> gp : |Ls.dot (fY fS) Lp Lg - 950644214846e-17| ≤ 1e-15;  gu : |Ls.dot fS LP Lg - 59696e-17| ≤ 1e-15
  --> gk : |Ls.dot (fY fS) LK Lg - 950644074035e-17| ≤ 1e-15
  --> GG : |Ls.dt (fY fS) LG - 950643867410e-17| ≤ 1e-15
  --> G2 : |Ls.dot (fY fS) L2 LG - 950643868975e-17| ≤ 1e-15
  rw [← Ip.np] at pp; rw [← Ip.nq] at hpp; rw [← Ip.iq Ic] at hcp; rw [← Ic.ip Ip] at cp; rw [← Ic.np] at cc; rw [← IK.np] at kk; rw [← Ip.ip IK] at pk; rw [dP IK] at uk
  --> pp : |‖sy p‖ ^ 2 - 1.00476624392256458| ≤ 1e-15
  --> hpp : |((hq (-10.453040657968)) (sy p)) (sy p) - -62763e-17| ≤ 1e-15
  --> hcp : |((hq (-10.453040657968)) (sy p)) (sy c) - 48744e-17| ≤ 1e-15
  --> cp : |⟪sy c, sy p⟫ - -2268189e-17| ≤ 1e-15;  cc : |‖sy c‖ ^ 2 - 20768971011804e-17| ≤ 1e-15
  --> kk : |‖sy K‖ ^ 2 - 476624354259031e-17| ≤ 1e-15;  pk : |⟪sy p, sy K⟫ - 476624332709026e-17| ≤ 1e-15
  --> uk : |⟪Ou.V, (ap (sy K)) Ou.V⟫ - -21516397e-17| ≤ 1e-15
  rw [← Ip.ip Ig] at gp; rw [dP Ig] at gu; rw [← IK.ip Ig] at gk; rw [← IG.np] at GG; rw [L2,← I2.ip IG,e2] at G2
  --> gp : |⟪sy p, sy g⟫ - 950644214846e-17| ≤ 1e-15;  gu : |⟪Ou.V, (ap (sy g)) Ou.V⟫ - 59696e-17| ≤ 1e-15
  --> gk : |⟪sy K, sy g⟫ - 950644074035e-17| ≤ 1e-15;  GG : |‖sy G‖ ^ 2 - 950643867410e-17| ≤ 1e-15
  --> G2 : |⟪(ml (sy K)) (sy K), sy G⟫ - 950643868975e-17| ≤ 1e-15
  rw [abs_le] at pp hpp cp cc kk pk uk gp gu gk GG G2
  --> pp : -1e-15 ≤ ‖sy p‖ ^ 2 - 1.00476624392256458 ∧ ‖sy p‖ ^ 2 - 1.00476624392256458 ≤ 1e-15
  --> hpp : -1e-15 ≤ … ∧ ((hq (-10.453040657968)) (sy p)) (sy p) - -62763e-17 ≤ 1e-15
  --> cp : -1e-15 ≤ ⟪sy c, sy p⟫ - -2268189e-17 ∧ ⟪sy c, sy p⟫ - -2268189e-17 ≤ 1e-15
  --> cc : -1e-15 ≤ ‖sy c‖ ^ 2 - 20768971011804e-17 ∧ ‖sy c‖ ^ 2 - 20768971011804e-17 ≤ 1e-15
  --> kk : -1e-15 ≤ ‖sy K‖ ^ 2 - 476624354259031e-17 ∧ ‖sy K‖ ^ 2 - 476624354259031e-17 ≤ 1e-15
  --> pk : -1e-15 ≤ ⟪sy p, sy K⟫ - 476624332709026e-17 ∧ ⟪sy p, sy K⟫ - 476624332709026e-17 ≤ 1e-15
  --> uk : -1e-15 ≤ ⟪Ou.V, (ap (sy K)) Ou.V⟫ - -21516397e-17 ∧ ⟪Ou.V, (ap (sy K)) Ou.V⟫ - -21516397e-17 ≤ 1e-15
  --> gp : -1e-15 ≤ ⟪sy p, sy g⟫ - 950644214846e-17 ∧ ⟪sy p, sy g⟫ - 950644214846e-17 ≤ 1e-15
  --> gu : -1e-15 ≤ ⟪Ou.V, (ap (sy g)) Ou.V⟫ - 59696e-17 ∧ ⟪Ou.V, (ap (sy g)) Ou.V⟫ - 59696e-17 ≤ 1e-15
  --> gk : -1e-15 ≤ ⟪sy K, sy g⟫ - 950644074035e-17 ∧ ⟪sy K, sy g⟫ - 950644074035e-17 ≤ 1e-15
  --> GG : -1e-15 ≤ ‖sy G‖ ^ 2 - 950643867410e-17 ∧ ‖sy G‖ ^ 2 - 950643867410e-17 ≤ 1e-15
  --> G2 : -1e-15 ≤ ⟪(ml (sy K)) (sy K), sy G⟫ - 950643868975e-17 ∧ ⟪(ml (sy K)) (sy K), sy G⟫ - 950643868975e-17 ≤ 1e-15
  refine final ((theCoer h).weak (by simp [n]) (by norm_num) (by norm_num) (by norm_num) (by norm_num)) n (syS Ip.sm) (syS Ic.sm) (by linarith only [pp]) (by linarith only [hpp])
    (good (g:=sy g) n (theCoer h) (syS Ip.sm) (syS Ic.sm) (stsy p) l (stsy K) (sqb ?_) (sqb ?_) ?_ (fun e a b => ?_) (fun e a b => ?_) (abs_le.2 ?_) hcp (abs_le.2 ?_) (sqb ?_) (abs_le.2 pp) (abs_le.2 ?_) (abs_le.2 ?_)) (by norm_num) (by norm_num) (by norm_num) (by norm_num) (by norm_num)
  --> ⊢ ‖(ap (sy p)) Ou.V - Ou.V‖ ^ 2 ≤ 735774e-13 ^ 2
  · have := f_g0 h; rw [← Os.ip (f_oOg h) (f_oOg h),real_inner_self_eq_norm_sq] at this
    --> this : 0.999 ≤ ‖Og.V‖ ^ 2
    linarith only [syt (ap (sy p) Ou.V-Ou.V) Og.V,nsb t4,mul_le_mul_of_nonneg_left this (sq_nonneg ‖ap (sy p) Ou.V-Ou.V‖)]
  --> ⊢ ‖sy p - (tn Ou.V) Ou.V - sy K‖ ^ 2 ≤ 195108e-10 ^ 2
  · simp only [norm_sub_sq_real,inner_sub_left,itn,itn',tnn,n,l]; /-> ⊢ ‖sy p‖ ^ 2 - 2 * 1 + (1 * 1) ^ 2 - 2 * (⟪sy p, sy K⟫ - ⟪Ou.V, (ap (sy K)) Ou.V⟫) + ‖sy K‖ ^ 2 ≤ 195108e-10 ^ 2 -/ linarith only [pp,kk,pk,uk]
  --> ⊢ ‖(ml ((ml (sy K)) (sy K))) (sy K) - sy g‖ ≤ 162852e-12
  · have s : st (ml (ml (sy K) (sy K)) (sy K))=ml (ml (sy K) (sy K)) (sy K) := by simp [mlas]
    have k : ‖sy K‖ ≤ 0.07 := sqb (by linarith only [kk])
    rw [show ml (ml (sy K) (sy K)) (sy K)-sy g=sy (ml (ml (sy K) (sy K)-sy G) (sy K))+sy (ml (sy G) (sy K)-g) by simp [sye s]]
    --> ⊢ ‖sy ((ml ((ml (sy K)) (sy K) - sy G)) (sy K)) + sy ((ml (sy G)) (sy K) - g)‖ ≤ 162852e-12
    refine (norm_add_le_of_le ((syn _).trans ((mln _ _).trans (mul_le_mul t2 k (norm_nonneg _) (by norm_num)))) t3).trans (by norm_num)
  --> e : DS X;  a : e ∈ Sm;  b : st e = e  ⊢ |((hq (-10.453040657968)) (sy p)) e| ≤ 172325e-10 * kn e
  · have A := abs_le.1 ((l0 e a b).trans (mul_le_mul_of_nonneg_right (f_lf0 h) (kn0 e)))
    --> A : -(3715667e-13 * kn e) ≤ ((hq (-10.453040657968)) (sy p)) e - ⟪r0, e⟫ ∧ ((hq (-10.453040657968)) (sy p)) e - ⟪r0, e⟫ ≤ 3715667e-13 * kn e
    have B := abs_le.1 ((t0 e a b).trans (mul_le_mul_of_nonneg_right (f_e0 h) (kn0 e)))
    --> B : -(168605903e-13 * kn e) ≤ ⟪r0, e⟫ ∧ ⟪r0, e⟫ ≤ 168605903e-13 * kn e
    rw [abs_le]; /-> ⊢ -(172325e-10 * kn e) ≤ ((hq (-10.453040657968)) (sy p)) e ∧ ((hq (-10.453040657968)) (sy p)) e ≤ 172325e-10 * kn e -/ constructor <;> linarith only [A,B,kn0 e]
  --> e : DS X;  a : e ∈ Sm;  b : st e = e
  --> ⊢ |((hq (-10.453040657968)) (sy c)) e - 0.995265826741 * ⟪sy p, e⟫ + ⟪sy g, e⟫ + 0.999999999997 * ⟪Ou.V, (ap e) Ou.V⟫| ≤ 291761e-11 * kn e
  · have A := abs_le.1 ((l1 e a b).trans (mul_le_mul_of_nonneg_right (f_lf1 h) (kn0 e)))
    --> A : -(579474e-13 * kn e) ≤ ((hq (-10.453040657968)) (sy c)) e - ⟪r1, e⟫ ∧ ((hq (-10.453040657968)) (sy c)) e - ⟪r1, e⟫ ≤ 579474e-13 * kn e
    have B := abs_le.1 ((t1 e a b).trans (mul_le_mul_of_nonneg_right (f_e1 h) (kn0 e)))
    --> B : -(28596048e-13 * kn e) ≤ ⟪r1 + -0.995265826741 • p + g + 0.999999999997 • (tn Ou.V) Ou.V, e⟫ ∧ ⟪r1 + -0.995265826741 • p + g + 0.999999999997 • (tn Ou.V) Ou.V, e⟫ ≤ 28596048e-13 * kn e
    simp only [inner_add_left,real_inner_smul_left,itn] at B
    --> B : -(28596048e-13 * kn e) ≤ ⟪r1, e⟫ + -0.995265826741 * ⟪p, e⟫ + ⟪g, e⟫ + 0.999999999997 * ⟪Ou.V, (ap e) Ou.V⟫ ∧ ⟪r1, e⟫ + -0.995265826741 * ⟪p, e⟫ + ⟪g, e⟫ + 0.999999999997 * ⟪Ou.V, (ap e) Ou.V⟫ ≤ 28596048e-13 * kn e
    rw [abs_le,syi _ b,syi _ b]; /-> ⊢ -(291761e-11 * kn e) ≤ ((hq (-10.453040657968)) (sy c)) e - 0.995265826741 * ⟪p, e⟫ + ⟪g, e⟫ + … ∧ ((hq (-10.453040657968)) (sy c)) e - 0.995265826741 * ⟪p, e⟫ + ⟪g, e⟫ + 0.999999999997 * ⟪Ou.V, (ap e) Ou.V⟫ ≤ 291761e-11 * kn e -/ constructor <;> linarith only [A,B,kn0 e]
  --> ⊢ -1e-11 ≤ ((hq (-10.453040657968)) (sy p)) (sy p) ∧ ((hq (-10.453040657968)) (sy p)) (sy p) ≤ 1e-11
  · constructor <;> linarith only [hpp]
  --> ⊢ -5e-5 ≤ ⟪sy c, sy p⟫ ∧ ⟪sy c, sy p⟫ ≤ 5e-5
  · constructor <;> linarith only [cp]
  --> ⊢ ‖sy c‖ ^ 2 ≤ 5e-2 ^ 2
  · linarith only [cc]
  --> ⊢ -3e-15 ≤ ⟪sy g, sy p - (tn Ou.V) Ou.V - sy K⟫ - 81115e-17 ∧ ⟪sy g, sy p - (tn Ou.V) Ou.V - sy K⟫ - 81115e-17 ≤ 3e-15
  · rw [real_inner_comm]; simp only [inner_sub_left,itn]; /-> ⊢ -3e-15 ≤ ⟪sy p, sy g⟫ - ⟪Ou.V, (ap (sy g)) Ou.V⟫ - ⟪sy K, sy g⟫ - 81115e-17 ∧ ⟪sy p, sy g⟫ - ⟪Ou.V, (ap (sy g)) Ou.V⟫ - ⟪sy K, sy g⟫ - 81115e-17 ≤ 3e-15 -/ constructor <;> linarith only [gp,gu,gk]
  --> ⊢ -637792e-18 ≤ ‖(ml (sy K)) (sy K)‖ ^ 2 - 9506439339179e-18 ∧ ‖(ml (sy K)) (sy K)‖ ^ 2 - 9506439339179e-18 ≤ 637792e-18
  · constructor <;> linarith only [GG,G2,nsb t2,norm_sub_sq_real (ml (sy K) (sy K)) (sy G),sq_nonneg ‖ml (sy K) (sy K)-sy G‖]
end
end S
end
theorem main : Facts → Claim (0.037821384611771) ∧ ¬Claim (0.037821421518149) :=
  S.result
```
